# Effect of the nuclear size in C₂H₇NO: bounds proved in Lean

## Problem

I want rigorous lower and upper bounds on the rise in the ground-state energy of the molecule C₂H₇NO (SMILES COCN) when its oxygen nucleus at (-0.901, 0.94, 0) is a uniformly charged ball of radius 0.0000571 bohr instead of a point, in hartree. The Hamiltonian is the nonrelativistic Coulomb one, with fixed nuclei. The Lean file below gives their positions in bohr. No other nucleus changes from a point. Each energy is the infimum over states of every spin.

## Result

The exact value is between 0.0 and 0.000016047035001.

## The claim in Lean 4

```lean
import Mathlib

open MeasureTheory

abbrev Space := EuclideanSpace ℝ (Fin 3)

/-- `N` quantum particles: their masses, their potential energy, and a condition on their wave function. -/
structure Particles (N : ℕ) where
  mass : Fin N → ℝ
  potential : (Fin N → Space) → ℝ
  Allowed : ((Fin N → Space) → ℝ) → Prop

def Particles.IsState {N : ℕ} (S : Particles N) (ψ : (Fin N → Space) → ℝ) : Prop :=
  ContDiff ℝ (⊤ : ℕ∞) ψ ∧ HasCompactSupport ψ ∧ S.Allowed ψ ∧ ∫ x, ψ x ^ 2 = 1

noncomputable def kinetic {N : ℕ} (mass : Fin N → ℝ) (ψ : (Fin N → Space) → ℝ)
    (x : Fin N → Space) : ℝ :=
  ∑ i, ∑ k, fderiv ℝ ψ x (Pi.single i (EuclideanSpace.single k 1)) ^ 2 / (2 * mass i)

noncomputable def Particles.energy {N : ℕ} (S : Particles N) (ψ : (Fin N → Space) → ℝ) : ℝ :=
  ∫ x, (kinetic S.mass ψ x + S.potential x * ψ x ^ 2)

noncomputable def Particles.groundEnergy {N : ℕ} (S : Particles N) : ℝ :=
  sInf (S.energy '' {ψ | S.IsState ψ})

/-- The Pauli principle for electrons, of which the first `up` have spin up and the rest spin down. -/
def Pauli {N : ℕ} (up : ℕ) (ψ : (Fin N → Space) → ℝ) : Prop :=
  ∀ i j : Fin N, i ≠ j → (i.val < up ↔ j.val < up) → ∀ x, ψ (x ∘ Equiv.swap i j) = -ψ x

/-- The Coulomb energy of electrons at `x`, among nuclei given as (charge, position). -/
noncomputable def coulomb {N : ℕ} (nuclei : List (ℝ × Space)) (x : Fin N → Space) : ℝ :=
  ∑ i, ((∑ j ∈ Finset.Iio i, 1 / ‖x i - x j‖) - (nuclei.map fun n => n.1 / ‖x i - n.2‖).sum)

/-- The Coulomb repulsion of the nuclei, with each pair counted once. -/
noncomputable def nuclearRepulsion : List (ℝ × Space) → ℝ
  | [] => 0
  | n :: rest => (rest.map fun m => n.1 * m.1 / ‖n.2 - m.2‖).sum + nuclearRepulsion rest

/-- `N` electrons, `up` of them with spin up, among fixed nuclei. -/
noncomputable def molecule (N up : ℕ) (nuclei : List (ℝ × Space)) : Particles N where
  mass _ := 1
  potential x := coulomb nuclei x + nuclearRepulsion nuclei
  Allowed := Pauli up

/-- The same particles, with a further condition on their wave function. -/
def Particles.restrict {N : ℕ} (S : Particles N) (P : ((Fin N → Space) → ℝ) → Prop) : Particles N :=
  { S with Allowed := fun ψ => S.Allowed ψ ∧ P ψ }

/-- The same particles, with `V` added to their potential energy. -/
def Particles.perturb {N : ℕ} (S : Particles N) (V : (Fin N → Space) → ℝ) : Particles N :=
  { S with potential := fun x => S.potential x + V x }

/-- The energy levels, by the min-max principle. They are counted from 0, with multiplicity. -/
noncomputable def Particles.level {N : ℕ} (S : Particles N) (k : ℕ) : ℝ :=
  sInf {E | ∃ ψ : Fin (k + 1) → (Fin N → Space) → ℝ, ∀ c : Fin (k + 1) → ℝ, ∑ a, c a ^ 2 = 1 →
    S.IsState (∑ a, c a • ψ a) ∧ S.energy (∑ a, c a • ψ a) ≤ E}

noncomputable def mean {N : ℕ} (f ψ : (Fin N → Space) → ℝ) : ℝ :=
  ∫ x, f x * ψ x ^ 2

/-- The value of `A` in the ground state, or its least value if there are several: the lower limit of
`A ψ` as the energy of `ψ` tends to the lowest. -/
noncomputable def Particles.groundValue {N : ℕ} (S : Particles N) (A : ((Fin N → Space) → ℝ) → ℝ) : ℝ :=
  sSup {a | ∃ ε > 0, ∀ ψ, S.IsState ψ → S.energy ψ ≤ S.groundEnergy + ε → a ≤ A ψ}

/-- The change in the energy of electrons at `x` when a point charge `Z` at `p` is spread evenly over a
ball of radius `a`. -/
noncomputable def spreadCharge {N : ℕ} (Z : ℝ) (p : Space) (a : ℝ) (x : Fin N → Space) : ℝ :=
  ∑ i, if ‖x i - p‖ < a then Z / ‖x i - p‖ - Z * (3 * a ^ 2 - ‖x i - p‖ ^ 2) / (2 * a ^ 3) else 0

noncomputable def nuclei : List (ℝ × Space) :=
  [(6, !₂[-3.357, -0.052, 0]), (8, !₂[-0.901, 0.94, 0]), (6, !₂[1.013, -0.947, 0]),
   (7, !₂[3.473, 0.157, 0]), (1, !₂[-3.697, -1.213, 1.684]), (1, !₂[-3.697, -1.213, -1.684]),
   (1, !₂[-4.641, 1.554, 0]), (1, !₂[0.808, -2.147, -1.69]), (1, !₂[0.808, -2.147, 1.69]),
   (1, !₂[3.689, 1.27, 1.546]), (1, !₂[3.689, 1.27, -1.546])]

noncomputable def quantity : ℝ :=
  ((molecule 34 17 nuclei).perturb (spreadCharge 8 !₂[-0.901, 0.94, 0] 0.0000571)).groundEnergy
    - (molecule 34 17 nuclei).groundEnergy

def Claim (bound : ℝ) : Prop :=
  bound ≤ quantity
```

## Numerical facts

These assertions were checked in ball arithmetic. The proof assumes them, as the proposition `Facts` about exact real numbers, with their definitions in the namespace `Numerics`. A body of `...` stands for an array in the certificate.

```python
bits = 128
def nk() -> Nat: ...
def na() -> Nat: ...
def nc() -> Nat: ...
def nu() -> Nat: ...
def nb() -> Nat: ...
def kn(j: Nat) -> Real: ...
def co(s: Nat, j: Nat) -> Real: ...
def tf(i: Nat) -> Real: ...
def gf(l: Nat, i: Nat, a: Nat) -> Real: ...
def mv(b: Nat, a: Nat) -> Real: ...
def pe(i: Nat) -> Real: ...
def cz() -> Real: ...
def Ah(i: Nat) -> Real: ...
def Bh(i: Nat) -> Real: ...
def Ch(i: Nat) -> Real: ...
def At(i: Nat) -> Real: ...
def Pd(i: Nat, k: Nat) -> Real: ...
def Pv(i: Nat) -> Real: ...
def gd(i: Nat, k: Nat) -> Real: ...

def tc(i: Nat) -> Real:
    return tf(48*i)
def mx(a: Real, b: Real, y: Real) -> Real:
    return max(a*y, b*y)
def mn(a: Real, b: Real, y: Real) -> Real:
    return min(a*y, b*y)
# Splines in r^2: s = 0 is the virial field, s = 1 the weight of the removal inequality.
def Sp(s: Nat, k: Nat, q: Real) -> Real:
    return sum(co(s,j)*((kn(j)**2-q)**k if q <= kn(j)**2 else 0) for j in range(nk()))
def lo(s: Nat, k: Nat, a: Real, b: Real) -> Real:
    return Sp(s,k,b**2)+sum(min(0,(b**2-a**2)**(m+1)*(choose(k,m+1)*Sp(s,k-(m+1),b**2))) for m in range(k))
def hi(s: Nat, k: Nat, a: Real, b: Real) -> Real:
    return Sp(s,k,b**2)+sum(max(0,(b**2-a**2)**(m+1)*(choose(k,m+1)*Sp(s,k-(m+1),b**2))) for m in range(k))
@table(2, nc())
def cl(s: Nat, i: Nat) -> Real:
    return lo(s,3,tc(i),tc(i+1))
@table(2, nc())
def cu(s: Nat, i: Nat) -> Real:
    return hi(s,3,tc(i),tc(i+1))
assert tf(0) == 0 and 0 < nu() and 0 < nb() and 0 < nc() and 0 <= cz() and all(kn(j)**2 <= tc(nc())**2 for j in range(nk()))
assert all(tf(i) < tf(i+1) and all(kn(j)**2 <= tf(i)**2 or tf(i+1)**2 <= kn(j)**2 for j in range(nk())) for i in range(48*nc()))
assert all(0 <= cl(0,i) and 0 <= cl(1,i) and 0 <= lo(0,1,tc(i),tc(i+1)) and cu(0,i)*tc(i+1) <= cl(1,i)*(tc(nc())-tc(i+1)) and all(kn(j)**2 <= tc(i)**2 or tc(i+1)**2 <= kn(j)**2 for j in range(nk())) for i in range(nc()))

# The radial one-body form.
def ep(i: Nat) -> Real:
    return 100 if i == 0 else 0
def alo(a: Real, b: Real) -> Real:
    return lo(0,3,a,b)+lo(1,3,a,b)/2-6*mx(a**2,b**2,hi(0,2,a,b))+0.000001
def blo(a: Real, b: Real) -> Real:
    return mn(a**2,b**2,(12*mn(a**2,b**2,lo(0,1,a,b))-15*hi(0,2,a,b)-3*hi(1,2,a,b))/2)
def bhi(a: Real, b: Real) -> Real:
    return mx(a**2,b**2,(12*mx(a**2,b**2,hi(0,1,a,b))-15*lo(0,2,a,b)-3*lo(1,2,a,b))/2)
def vhi(a: Real, b: Real) -> Real:
    return b*(1-a/0.0000571)**2*(1+b/0.0000571/2) if a < 0.0000571 else 0
def glo(a: Real, b: Real, e: Real) -> Real:
    return mn(a**2,b**2,e)-8*mx(a,b,hi(0,3,a,b)+hi(1,3,a,b))-1533549461*vhi(a,b)
def tlo(i: Nat) -> Real:
    return lo(0,3,tf(i),tf(i+1))+lo(1,3,tf(i),tf(i+1))/2
def dA(i: Nat) -> Real:
    return alo(tf(i),tf(i+1))-Ah(i)
def dC(i: Nat) -> Real:
    return glo(tf(i),tf(i+1),pe(i//48)+cz())+ep(i)-Ch(i)
def dB(i: Nat) -> Real:
    return max(bhi(tf(i),tf(i+1))+ep(i)-mn(tf(i)/tf(i+1),1,Bh(i)), mx(tf(i)/tf(i+1),1,Bh(i))-blo(tf(i),tf(i+1))-ep(i))
@table(48*nc())
def Cv(i: Nat) -> Real:
    return Ch(i)+2*tlo(i)
def hh(i: Nat) -> Real:
    return tf(i+1)-tf(i)
assert all(0 <= Ah(i) and 0 < dA(i) and dB(i)**2 <= dA(i)*dC(i) and 0 <= tlo(i) and 0 <= At(i) and At(i) <= Ah(i)*tf(i)**2 and 0 <= At(i)/hh(i)+Ch(i)*hh(i) for i in range(48*nc()))
def dl(j: Nat, k: Nat) -> Real:
    return 1 if j == k else 0
def cb(i: Nat, c: Real, u: Real, v: Real, m: Real, x: Real, y: Real, n: Real) -> Real:
    return (Ah(i)*tf(i)**2-At(i))/hh(i)*(v-u)*(y-x)+(At(i)/hh(i)+c*hh(i))*(m-u)*(n-x)+c*hh(i)*(m*x+u*n-u*x)+Bh(i)*tf(i)*(v*y-u*x)-ep(i)*(tf(i+1)*v*y-tf(i)*u*x)
def Pm(i: Nat, a: Nat, b: Nat) -> Real:
    return Pd(i,max(a,b)*(max(a,b)+1)//2+min(a,b))
def gw(i: Nat, k: Nat) -> Real:
    return gd(i//48,k)*tf(i)**2
def Lm(i: Nat, a: Nat, j: Nat) -> Real:
    return dl(5,j) if a == 0 else dl(a,j)+gw(i,a-1)*hh(i)*dl(6,j)
def M0(i: Nat, j: Nat, k: Nat) -> Real:
    return cb(i,Ch(i),dl(0,j),dl(5,j),dl(6,j),dl(0,k),dl(5,k),dl(6,k))+sum(Pm(i+1,a,b)*Lm(i,a,j)*Lm(i,b,k) for a in range(5) for b in range(5))-(Pm(i,j,k) if j < 5 and k < 5 else 0)
def M1(i: Nat, j: Nat, k: Nat) -> Real:
    return cb(i,Cv(i),dl(0,j),dl(1,j),dl(2,j),dl(0,k),dl(1,k),dl(2,k))+Pv(i+1)*dl(1,j)*dl(1,k)-Pv(i)*dl(0,j)*dl(0,k)
assert all(psd(7,lambda j,k: M0(i,j,k)) and psd(3,lambda j,k: M1(i,j,k)) for i in range(48*nc()))
assert -1 <= Pm(0,0,0) and -1 <= Pv(0) and Pv(48*nc()) <= 0 and psd(5,lambda j,k: 4*pi*dl(j,k)*(1-dl(0,j))-Pm(48*nc(),j,k))
def gn(k: Nat) -> Real:
    return sum(hh(i)*(4*pi*(gd(i//48,k)**2*tf(i+1)**2)) for i in range(48*nc()))
def msq() -> Real:
    return sum(mv(b,a)**2 for b in range(13) for a in range(na()))
assert all(0 < gn(k) for k in range(4)) and show((2*sum(gn(k) for k in range(4))+34*cz()+msq()/2+0.17)*8/1533549461) <= 0.000016047035

# The pair kernel dominates a positive definite kernel.
@table(3, nc(), nc())
def Gk(l: Nat, i: Nat, j: Nat) -> Real:
    return sum(gf(l,i,a)*gf(l,j,a) for a in range(na()))
@table(4, nc()+1)
def pc(k: Nat, i: Nat) -> Real:
    return Sp(0,k,tc(i)**2)
@table(nc()+1, nc()+1)
def sig(i: Nat, j: Nat) -> Real:
    return 3*pc(2,i) if i == j else (pc(3,i)-pc(3,j))/(tc(j)**2-tc(i)**2)
@table(nu()+1)
def ug(k: Nat) -> Real:
    return 2*(k/nu())**2
def pm(a: Real, b: Real, c: Real, d: Real, u: Real, v: Real, A: Real, s0: Real, s1: Real, g0: Real, g1: Real, g2: Real) -> Real:
    return A+mn(s0*(a*(a+c)),s1*(b*(b+d)),(a+c)*c*u/((d-a)**2+2*b*d*u)-1)-mx(sqrt(max(0,c-b)**2+2*a*c*u),sqrt((d-a)**2+2*b*d*v),g0+g1*(1-u)+g2*((1-u)**2-1/3)+(v-u)*max(0,-g1-2*g2*(1-u))+abs(g2)*(v-u)**2)
assert all(0 <= sig(i+1,j+1) and all(0 <= pm(tc(i),tc(i+1),tc(j),tc(j+1),ug(k),ug(k+1),cl(1,i)+cl(1,j)+cl(0,j),sig(i+1,j+1),sig(i,j),Gk(0,i,j),Gk(1,i,j),Gk(2,i,j)) for k in range(nu())) for j in range(nc()) for i in range(j+1))

# The other nuclei, relative to the oxygen.
def Zn(k: Nat) -> Real:
    return 6 if k < 2 else 7 if k == 2 else 1
def Rx(k: Nat) -> Real:
    return (-3.357 if k == 0 else 1.013 if k == 1 else 3.473 if k == 2 else -3.697 if k < 5 else -4.641 if k == 5 else 0.808 if k < 8 else 3.689)+0.901
def Ry(k: Nat) -> Real:
    return (-0.052 if k == 0 else -0.947 if k == 1 else 0.157 if k == 2 else -1.213 if k < 5 else 1.554 if k == 5 else -2.147 if k < 8 else 1.27)-0.94
def Rz(k: Nat) -> Real:
    return 0 if k < 3 else 1.684 if k == 3 else -1.684 if k == 4 else 0 if k == 5 else -1.69 if k == 6 else 1.69 if k == 7 else 1.546 if k == 8 else -1.546
@table(10)
def Rn(k: Nat) -> Real:
    return sqrt(Rx(k)**2+Ry(k)**2+Rz(k)**2)
def bc(x: Nat) -> Real:
    return (2*real(x)+1)/nb()-1
@table(nb(), nb(), nb(), 10)
def zc(x: Nat, y: Nat, z: Nat, k: Nat) -> Real:
    return bc(x)*Rx(k)+bc(y)*Ry(k)+bc(z)*Rz(k)
@table(10)
def ze(k: Nat) -> Real:
    return 1/nb()*(abs(Rx(k))+abs(Ry(k))+abs(Rz(k)))
def sel(k: Nat, x: Real, y: Real, z: Real) -> Real:
    return x if k == 0 else y if k == 1 else z
def Yf(b: Nat, x: Real, y: Real, z: Real) -> Real:
    return 1 if b == 0 else sel(b-1,x,y,z) if b < 4 else sel((b-4)//3,x,y,z)*sel((b-4)%3,x,y,z)-dl((b-4)//3,(b-4)%3)/3
@table(nb(), nb(), nb(), 13)
def Yc(x: Nat, y: Nat, z: Nat, b: Nat) -> Real:
    return Yf(b,bc(x),bc(y),bc(z))
@table(nb(), nb(), nb(), 13)
def Ye(x: Nat, y: Nat, z: Nat, b: Nat) -> Real:
    return 0 if b == 0 else 1/nb() if b < 4 else 1/nb()*(abs(sel((b-4)//3,bc(x),bc(y),bc(z)))+abs(sel((b-4)%3,bc(x),bc(y),bc(z)))+1/nb())
def lv(b: Nat) -> Nat:
    return 0 if b == 0 else 1 if b < 4 else 2
@table(nc(), 13)
def Mg(i: Nat, b: Nat) -> Real:
    return sum(mv(b,a)*gf(lv(b),i,a) for a in range(na()))
def eb(a: Real, b: Real, n: Real, z0: Real, z1: Real, p0: Real, p1: Real, w1: Real) -> Real:
    d0 = max(n-b,sqrt(max(0,a**2+n**2-2*mx(a,b,z1))))
    d1 = sqrt(b**2+n**2-2*mn(a,b,z0))
    return w1/d0+mx(1/d1**3,1/d0**3,mx(p0*a,p1*b,b-z0))
assert all(tc(nc()) < Rn(k) for k in range(10))
assert all(1.000000001 < max(0,abs(bc(x))-1/nb())**2+max(0,abs(bc(y))-1/nb())**2+max(0,abs(bc(z))-1/nb())**2 or (abs(bc(x))+1/nb())**2+(abs(bc(y))+1/nb())**2+(abs(bc(z))+1/nb())**2 < 0.999999999 or all(pe(i)+(Gk(0,i,i)+Gk(1,i,i)+2/3*Gk(2,i,i))/2+sum(Zn(k)*eb(tc(i),tc(i+1),Rn(k),zc(x,y,z,k)-ze(k),zc(x,y,z,k)+ze(k),cl(0,i),cu(0,i),cu(1,i)) for k in range(10)) <= sum(Mg(i,b)*Yc(x,y,z,b)-abs(Mg(i,b))*Ye(x,y,z,b) for b in range(13)) for i in range(nc())) for x in range(nb()) for y in range(nb()) for z in range(nb()))
assert 0.0000571 < tc(nc())
```

The certificate's arrays, by value or by size: nk = 81; na = 26; nc = 2186; nu = 92; nb = 62; kn: 81; co: 2 × 81; tf: 104929; gf: 3 × 2186 × 26; mv: 13 × 26; pe: 2186; cz = 0.16196777770815396; Ah: 104928; Bh: 104928; Ch: 104928; At: 104928; Pd: 104929 × 15; Pv: 104929; gd: 2186 × 4.

The calls to `show` printed:

```text
[1.604703434846664647192882e-5 +/- 8.40e-31]
```

## Proof

Comments that start with `-->` or `/->` are Lean's own output: what is new in the first goal and its hypotheses before the next tactic, apart from very long entries. In them, … is a subterm that hasn't changed since that goal or hypothesis was last shown.

```lean
noncomputable section
open MeasureTheory Filter Topology Set Function Asymptotics
open scoped RealInnerProductSpace
set_option maxHeartbeats 1000000
abbrev Sph := Metric.sphere (0:Space) 1
def sg : Measure Sph := (volume : Measure Space).toSphere
instance : IsFiniteMeasure sg := by unfold sg; infer_instance
lemma sg_univ : sg.real univ = 4*Real.pi := by
  rw [sg, Measure.toSphere_real_apply_univ, measureReal_def, EuclideanSpace.volume_ball_fin_three]
  simp
  rw [ENNReal.toReal_ofReal (by positivity)]; ring
lemma sint {f : Sph → ℝ} (h : Continuous f) : Integrable f sg :=
  h.integrable_of_hasCompactSupport (.of_compactSpace _)
macro "si" : term => `(sint (by fun_prop))
lemma nrm_smul (o : Sph) {r : ℝ} (h : 0 ≤ r) : ‖r • o.1‖ = r := by
  simp [norm_smul, h]
lemma nsq (x : Space) : ‖x‖^2 = x 0^2+x 1^2+x 2^2 := by
  simp [EuclideanSpace.norm_sq_eq, Fin.sum_univ_three]
lemma inn (x y : Space) : ⟪x,y⟫ = x 0*y 0+x 1*y 1+x 2*y 2 := by
  simp [PiLp.inner_apply, Fin.sum_univ_three, mul_comm]
lemma osq (o : Sph) : o.1 0^2+o.1 1^2+o.1 2^2 = 1 := by rw [← nsq]; simp
lemma polar {f : Space → ℝ} (hf : Integrable f) :
    IntegrableOn (fun r:ℝ => r^2 * ∫ o, f (r • o.1) ∂sg) (Ioi 0) ∧
    (∫ x, f x = ∫ r in Ioi (0:ℝ), r^2 * ∫ o, f (r • o.1) ∂sg) ∧
    ∀ᵐ r ∂(volume.restrict (Ioi (0:ℝ))), Integrable (fun o : Sph => f (r • o.1)) sg := by
  have m := MeasurePreserving.symm (homeomorphUnitSphereProd Space).toMeasurableEquiv (volume : Measure Space).measurePreserving_homeomorphUnitSphereProd
  --> m : MeasurePreserving (⇑(homeomorphUnitSphereProd Space).toMeasurableEquiv.symm) (volume.toSphere.prod (Measure.volumeIoiPow (Module.finrank ℝ Space - 1))) (Measure.comap Subtype.val volume)
  have h1 := (integrableOn_iff_comap_subtypeVal (measurableSet_singleton (0:Space)).compl).1 hf.integrableOn
  --> h1 : Integrable (f ∘ Subtype.val) (Measure.comap Subtype.val volume)
  have h2 : Integrable (fun p : Sph × Ioi (0:ℝ) => f (p.2.1 • p.1.1)) (sg.prod _) := (m.integrable_comp_emb (MeasurableEquiv.measurableEmbedding _)).2 h1
  --> h2 : Integrable (fun p => f (↑p.2 • ↑p.1)) (sg.prod (Measure.volumeIoiPow (Module.finrank ℝ Space - 1)))
  have h3 : ∫ p : Sph × Ioi (0:ℝ), f (p.2.1 • p.1.1) ∂(sg.prod _) = _ := m.integral_comp' (fun x => f x.1)
  --> h3 : ∫ (p : ↑Sph × ↑(Ioi 0)), f (↑p.2 • ↑p.1) ∂sg.prod (Measure.volumeIoiPow (Module.finrank ℝ Space - 1)) = ∫ (y : ↑{0}ᶜ), f ↑y ∂Measure.comap Subtype.val volume
  rw [integral_subtype_comap (measurableSet_singleton _).compl f, restrict_compl_singleton, integral_prod_symm _ h2] at h3
  --> h3 : ∫ (y : ↑(Ioi 0)), ∫ (x : ↑Sph), f (↑(x, y).2 • ↑(x, y).1) ∂sg ∂Measure.volumeIoiPow (Module.finrank ℝ Space - 1) = ∫ (x : Space), f x ∂volume
  have h4 := h2.integral_prod_right
  --> h4 : Integrable (fun y => ∫ (x : ↑Sph), f (↑(x, y).2 • ↑(x, y).1) ∂sg) (Measure.volumeIoiPow (Module.finrank ℝ Space - 1))
  have h5 := h2.prod_left_ae
  --> h5 : ∀ᵐ (y : ↑(Ioi 0)) ∂Measure.volumeIoiPow (Module.finrank ℝ Space - 1), Integrable (fun x => f (↑(x, y).2 • ↑(x, y).1)) sg
  simp only [finrank_euclideanSpace_fin, Measure.volumeIoiPow, Nat.add_one_sub_one] at h3 h4 h5
  --> h3 : (∫ (y : ↑(Ioi 0)), ∫ (x : ↑Sph), f (↑y • ↑x) ∂sg ∂(Measure.comap Subtype.val volume).withDensity fun r => ENNReal.ofReal (↑r ^ 2)) = ∫ (x : Space), f x ∂volume
  --> h4 : Integrable (fun y => ∫ (x : ↑Sph), f (↑y • ↑x) ∂sg) ((Measure.comap Subtype.val volume).withDensity fun r => ENNReal.ofReal (↑r ^ 2))
  --> h5 : ∀ᵐ (y : ↑(Ioi 0)) ∂(Measure.comap Subtype.val volume).withDensity fun r => ENNReal.ofReal (↑r ^ 2), Integrable (fun x => f (↑y • ↑x)) sg
  refine ⟨?_,?_,?_⟩
  --> ⊢ IntegrableOn (fun r => r ^ 2 * ∫ (o : ↑Sph), f (r • ↑o) ∂sg) (Ioi 0) volume
  · rw [integrable_withDensity_iff_integrable_smul' (by fun_prop) (by simp)] at h4
    --> h4 : Integrable (fun x => (ENNReal.ofReal (↑x ^ 2)).toReal • ∫ (x_1 : ↑Sph), f (↑x • ↑x_1) ∂sg) (Measure.comap Subtype.val volume)
    rw [integrableOn_iff_comap_subtypeVal measurableSet_Ioi]
    --> ⊢ Integrable ((fun r => r ^ 2 * ∫ (o : ↑Sph), f (r • ↑o) ∂sg) ∘ Subtype.val) (Measure.comap Subtype.val volume)
    simpa [sq_nonneg, comp_def] using h4
  --> ⊢ ∫ (x : Space), f x = ∫ (r : ℝ) in Ioi 0, r ^ 2 * ∫ (o : ↑Sph), f (r • ↑o) ∂sg
  · rw [← h3, integral_withDensity_eq_integral_toReal_smul (by fun_prop) (by simp), ← integral_subtype_comap measurableSet_Ioi]
    --> ⊢ ∫ (x : ↑(Ioi 0)), (ENNReal.ofReal (↑x ^ 2)).toReal • ∫ (x_1 : ↑Sph), f (↑x • ↑x_1) ∂sg ∂Measure.comap Subtype.val volume = ∫ (x : ↑(Ioi 0)), ↑x ^ 2 * ∫ (o : ↑Sph), f (↑x • ↑o) ∂sg ∂Measure.comap Subtype.val volume
    simp [sq_nonneg]
  --> ⊢ ∀ᵐ (r : ℝ) ∂volume.restrict (Ioi 0), Integrable (fun o => f (r • ↑o)) sg
  · rw [ae_withDensity_iff (by fun_prop)] at h5
    --> h5 : ∀ᵐ (x : ↑(Ioi 0)) ∂Measure.comap Subtype.val volume, ENNReal.ofReal (↑x ^ 2) ≠ 0 → Integrable (fun x_1 => f (↑x • ↑x_1)) sg
    rw [ae_restrict_iff_subtype measurableSet_Ioi]
    --> ⊢ ∀ᵐ (x : ↑(Ioi 0)) ∂Measure.comap Subtype.val volume, Integrable (fun o => f (↑x • ↑o)) sg
    filter_upwards [h5] with r h
    --> r : ↑(Ioi 0);  h : ENNReal.ofReal (↑r ^ 2) ≠ 0 → Integrable (fun x => f (↑r • ↑x)) sg
    --> ⊢ Integrable (fun o => f (↑r • ↑o)) sg
    have : 0 < r.1 := r.2
    exact h (by positivity)
def ee (k : Fin 3) : Space := EuclideanSpace.single k 1
lemma ee_ap (k j) : ee k j = if j = k then 1 else 0 := by simp [ee]
def pd (k : Fin 3) (f : Space → ℝ) (x : Space) := fderiv ℝ f x (ee k)
lemma pd_cont {f} (h : ContDiff ℝ 1 f) (k) : Continuous (pd k f) :=
  (h.continuous_fderiv one_ne_zero).clm_apply continuous_const
def LL (j k : Fin 3) (f : Space → ℝ) (x : Space) := x j * pd k f x - x k * pd j f x
lemma LL_cont {f} (h : ContDiff ℝ 1 f) (j k) : Continuous (LL j k f) := by
  have := pd_cont h; unfold LL; fun_prop
lemma pd_mul {f g : Space → ℝ} (hf : ContDiff ℝ 1 f) (hg : ContDiff ℝ 1 g) (k x) :
    pd k (fun x => f x*g x) x = f x*pd k g x+g x*pd k f x := by
  simp [pd, fderiv_fun_mul (hf.differentiable one_ne_zero x) (hg.differentiable one_ne_zero x)]
lemma LL_mul {f g : Space → ℝ} (hf : ContDiff ℝ 1 f) (hg : ContDiff ℝ 1 g) (j k x) :
    LL j k (fun x => f x*g x) x = f x*LL j k g x+g x*LL j k f x := by
  simp only [LL, pd_mul hf hg]; /-> ⊢ x.ofLp j * (f x * pd k g x + g x * pd k f x) - x.ofLp k * (f x * pd j g x + g x * pd j f x) = f x * (x.ofLp j * pd k g x - x.ofLp k * pd j g x) + g x * (x.ofLp j * pd k f x - x.ofLp k * pd j f x) -/ ring
lemma pd_co (j k x) : pd k (fun x => x j) x = if j = k then 1 else 0 := by
  rw [← ee_ap]; exact congrArg (· (ee k)) (EuclideanSpace.proj j : Space →L[ℝ] ℝ).fderiv
lemma LL_vol {f} (h : ContDiff ℝ 1 f) (hc : HasCompactSupport f) (j k) : Integrable (LL j k f) ∧ ∫ x, LL j k f x = 0 := by
  have c := pd_cont h
  --> c : ∀ (k : Fin 3), Continuous (pd k f)
  have c0 := h.continuous
  --> c0 : Continuous f
  have i (j k) : Integrable (fun x : Space => x j*pd k f x) :=
    Continuous.integrable_of_hasCompactSupport (by fun_prop) (hc.fderiv_apply ℝ (ee k)).mul_left
  have e (j k) : ∫ x : Space, x j*pd k f x = -∫ x, pd k (fun x => x j) x * f x := by
    apply integral_mul_fderiv_eq_neg_fderiv_mul_of_integrable
    --> ⊢ Integrable (fun x => (fderiv ℝ (fun x => x.ofLp j) x) (ee k) * f x) volume
    · exact ((pd_cont (f := fun x => x j) (by fun_prop) k).mul c0).integrable_of_hasCompactSupport hc.mul_left
    --> ⊢ Integrable (fun x => x.ofLp j * (fderiv ℝ f x) (ee k)) volume
    · exact i j k
    --> ⊢ Integrable (fun x => x.ofLp j * f x) volume
    · exact Continuous.integrable_of_hasCompactSupport (by fun_prop) hc.mul_left
    --> ⊢ ∀ x ∈ tsupport f, DifferentiableAt ℝ (fun x => x.ofLp j) x
    · intros; /-> x✝ : Space;  a✝ : x✝ ∈ tsupport f  ⊢ DifferentiableAt ℝ (fun x => x.ofLp j) x✝ -/ fun_prop
    --> ⊢ ∀ x ∈ tsupport fun x => x.ofLp j, DifferentiableAt ℝ f x
    · intros; /-> x✝ : Space;  a✝ : x✝ ∈ tsupport fun x => x.ofLp j  ⊢ DifferentiableAt ℝ f x✝ -/ exact h.differentiable one_ne_zero _
  refine ⟨(i j k).sub (i k j), ?_⟩
  --> ⊢ ∫ (x : Space), LL j k f x = 0
  unfold LL
  --> ⊢ ∫ (x : Space), x.ofLp j * pd k f x - x.ofLp k * pd j f x = 0
  rw [integral_sub (i j k) (i k j), e, e]; /-> ⊢ (-∫ (x : Space), pd k (fun x => x.ofLp j) x * f x) - -∫ (x : Space), pd j (fun x => x.ofLp k) x * f x = 0 -/ simp only [pd_co, @eq_comm _ j k, sub_self]
lemma LL_sph {f} (h : ContDiff ℝ 1 f) (j k) : ∫ o, LL j k f o.1 ∂sg = 0 := …  -- left out, as it's proved elsewhere

abbrev Pol := MvPolynomial (Fin 3) ℝ
def ev (p : Pol) (x : Space) : ℝ := MvPolynomial.eval (fun i => x i) p
lemma ev_cd (p) : ContDiff ℝ 1 (ev p) := by
  unfold ev
  induction p using MvPolynomial.induction_on <;> simp <;> fun_prop
@[fun_prop] lemma ev_c (p) : Continuous (ev p) := (ev_cd p).continuous
lemma ev_pd (p k x) : pd k (ev p) x = ev (MvPolynomial.pderiv k p) x := …  -- left out, as it's proved elsewhere
def LP (j k : Fin 3) (p : Pol) : Pol := .X j*MvPolynomial.pderiv k p-.X k*MvPolynomial.pderiv j p
lemma ev_LL (j k p x) : LL j k (ev p) x = ev (LP j k p) x := by
  simp only [LL,ev_pd]; /-> ⊢ x.ofLp j * ev ((MvPolynomial.pderiv k) p) x - x.ofLp k * ev ((MvPolynomial.pderiv j) p) x = ev (LP j k p) x -/ simp [LP,ev]
def Lam (p : Pol) : Pol := -∑ j, LP j (j+1) (LP j (j+1) p)
lemma green {u} (h : ContDiff ℝ 1 u) (p) : ∫ o, ∑ j, LL j (j+1) u o.1*LL j (j+1) (ev p) o.1 ∂sg = ∫ o, u o.1*ev (Lam p) o.1 ∂sg := by
  have c := LL_cont h
  --> c : ∀ (j k : Fin 3), Continuous (LL j k u)
  have c1 := LL_cont (ev_cd p)
  --> c1 : ∀ (j k : Fin 3), Continuous (LL j k (ev p))
  have c0 := h.continuous
  --> c0 : Continuous u
  have : ∫ o, ∑ j, LL j (j+1) (fun x => u x*ev (LP j (j+1) p) x) o.1 ∂sg = 0 := by
    rw [integral_finset_sum]
    --> ⊢ ∑ i, ∫ (a : ↑Sph), LL i (i + 1) (fun x => u x * ev (LP i (i + 1) p) x) ↑a ∂sg = 0
    · exact Finset.sum_eq_zero fun j _ => LL_sph (h.mul (ev_cd _)) _ _
    --> ⊢ ∀ i ∈ Finset.univ, Integrable (fun o => LL i (i + 1) (fun x => u x * ev (LP i (i + 1) p) x) ↑o) sg
    · exact fun j _ => sint ((LL_cont (h.mul (ev_cd _)) _ _).comp continuous_subtype_val)
  rw [← sub_eq_zero,← integral_sub si si,← this]
  --> ⊢ ∫ (a : ↑Sph), ∑ j, LL j (j + 1) u ↑a * LL j (j + 1) (ev p) ↑a - u ↑a * ev (Lam p) ↑a ∂sg = ∫ (o : ↑Sph), ∑ j, LL j (j + 1) (fun x => u x * ev (LP j (j + 1) p) x) ↑o ∂sg
  congr 1; ext o
  --> o : ↑Sph  ⊢ ∑ j, LL j (j + 1) u ↑o * LL j (j + 1) (ev p) ↑o - u ↑o * ev (Lam p) ↑o = …
  simp only [LL_mul h (ev_cd _),ev_LL]
  --> ⊢ ∑ x, LL x (x + 1) u ↑o * ev (LP x (x + 1) p) ↑o - u ↑o * ev (Lam p) ↑o = ∑ x, (u ↑o * ev (LP x (x + 1) (LP x (x + 1) p)) ↑o + ev (LP x (x + 1) p) ↑o * LL x (x + 1) u ↑o)
  simp only [Lam,ev,Fin.sum_univ_three,map_neg,map_add]; ring
def Eig (l : ℕ) (p : Pol) := ∀ o : Sph, ev (Lam p) o.1 = l*(l+1)*ev p o.1
lemma LP_add (j k p q) : LP j k (p+q) = LP j k p+LP j k q := by simp [LP]; /-> ⊢ MvPolynomial.X j * ((MvPolynomial.pderiv k) p + (MvPolynomial.pderiv k) q) - MvPolynomial.X k * ((MvPolynomial.pderiv j) p + (MvPolynomial.pderiv j) q) = MvPolynomial.X j * (MvPolynomial.pderiv k) p - MvPolynomial.X k * (MvPolynomial.pderiv j) p + (MvPolynomial.X j * (MvPolynomial.pderiv k) q - MvPolynomial.X k * (MvPolynomial.pderiv j) q) -/ ring
lemma LP_smul (j k p) (c:ℝ) : LP j k (c•p) = c•LP j k p := by simp [LP,smul_sub]
def LamL : Pol →ₗ[ℝ] Pol where
  toFun := Lam
  map_add' p q := by simp only [Lam,LP_add,Finset.sum_add_distrib]; /-> ⊢ -(∑ x, LP x (x + 1) (LP x (x + 1) p) + ∑ x, LP x (x + 1) (LP x (x + 1) q)) = -∑ x, LP x (x + 1) (LP x (x + 1) p) + -∑ x, LP x (x + 1) (LP x (x + 1) q) -/ ring
  map_smul' c p := by simp [Lam,LP_smul,Finset.smul_sum]
def res : Pol →ₐ[ℝ] C(Sph,ℝ) := MvPolynomial.aeval fun i => ⟨fun o => o.1 i, by fun_prop⟩
lemma res_ap (p o) : res p o = ev p o.1 := by
  induction p using MvPolynomial.induction_on <;> simp_all [res,ev]
lemma pcomm (j k : Fin 3) (p : Pol) : MvPolynomial.pderiv j (MvPolynomial.pderiv k p) = MvPolynomial.pderiv k (MvPolynomial.pderiv j p) := by
  induction p using MvPolynomial.induction_on with
  | C a => simp
  | add p q a b => simp [a,b]
  | mul_X p i h => simp [h,Pi.single_apply]; split_ifs <;> (try simp) <;> ring
def rr : Pol := .X 0*.X 0+.X 1*.X 1+.X 2*.X 2
lemma res_rr : res rr = 1 := by ext o; simp only [res_ap]; simp [ev,rr]; /-> o : ↑Sph  ⊢ (↑o).ofLp 0 * (↑o).ofLp 0 + (↑o).ofLp 1 * (↑o).ofLp 1 + (↑o).ofLp 2 * (↑o).ofLp 2 = 1 -/ linarith [osq o]
lemma Lam_rr (p) : LamL (rr*p) = rr*LamL p := by
  have this (j q) : LP j (j+1) (rr*q) = rr*LP j (j+1) q := by
    fin_cases j <;> simp [LP,rr] <;> ring
  simp [LamL,Lam,this,Finset.mul_sum]
open MvPolynomial in
lemma Lam_hom {p : Pol} {d} (h : p.IsHomogeneous d) : LamL p = (d*(d+1):ℝ)•p - rr*∑ j, pderiv j (pderiv j p) := by
  have e := h.sum_X_mul_pderiv
  --> e : ∑ i, X i * (pderiv i) p = d • p
  simp only [Fin.sum_univ_three,nsmul_eq_mul] at e
  --> e : X 0 * (pderiv 0) p + X 1 * (pderiv 1) p + X 2 * (pderiv 2) p = ↑d * p
  have e0 := congrArg (pderiv 0) e
  --> e0 : (pderiv 0) (X 0 * (pderiv 0) p + X 1 * (pderiv 1) p + X 2 * (pderiv 2) p) = (pderiv 0) (↑d * p)
  have e1 := congrArg (pderiv 1) e
  --> e1 : (pderiv 1) (X 0 * (pderiv 0) p + X 1 * (pderiv 1) p + X 2 * (pderiv 2) p) = (pderiv 1) (↑d * p)
  have e2 := congrArg (pderiv 2) e
  --> e2 : (pderiv 2) (X 0 * (pderiv 0) p + X 1 * (pderiv 1) p + X 2 * (pderiv 2) p) = (pderiv 2) (↑d * p)
  simp [LamL,Lam,LP,rr,Fin.sum_univ_three,pcomm 1 0,pcomm 2 0,pcomm 2 1,smul_eq_C_mul] at e0 e1 e2 ⊢
  --> e0 : X 0 * (pderiv 0) ((pderiv 0) p) + (pderiv 0) p + X 1 * (pderiv 0) ((pderiv 1) p) + X 2 * (pderiv 0) ((pderiv 2) p) = ↑d * (pderiv 0) p
  --> e1 : X 0 * (pderiv 0) ((pderiv 1) p) + (X 1 * (pderiv 1) ((pderiv 1) p) + (pderiv 1) p) + X 2 * (pderiv 1) ((pderiv 2) p) = ↑d * (pderiv 1) p
  --> e2 : X 0 * (pderiv 0) ((pderiv 2) p) + X 1 * (pderiv 1) ((pderiv 2) p) + (X 2 * (pderiv 2) ((pderiv 2) p) + (pderiv 2) p) = ↑d * (pderiv 2) p
  --> ⊢ (long)
  linear_combination (d+1:Pol)*e+X 0*e0+X 1*e1+X 2*e2
def ES (l:ℕ) : Submodule ℝ Pol := Module.End.eigenspace LamL (l*(l+1))
lemma mES {l p} : p ∈ ES l ↔ LamL p = (l*(l+1):ℝ)•p := Module.End.mem_eigenspace_iff
open MvPolynomial in
lemma hom_dec (d) : ∀ p : Pol, p.IsHomogeneous d → ∃ f : ℕ → Pol, (∀ l, f l ∈ ES l) ∧ p = ∑ l ∈ Finset.range (d+1), f l := by
  induction d using Nat.strong_induction_on with | _ d ih => ?_
  --> ih : ∀ m < d, ∀ (p : Pol), IsHomogeneous p m → ∃ f, (∀ (l : ℕ), f l ∈ ES l) ∧ p = ∑ l ∈ Finset.range (m + 1), f l
  intro p h
  --> p : Pol;  h : IsHomogeneous p d
  obtain ⟨n,hn,f,hf,e⟩ : ∃ n ≤ d, ∃ f : ℕ → Pol, (∀ l, f l ∈ ES l) ∧ ∑ j, pderiv j (pderiv j p) = ∑ l ∈ Finset.range n, f l := by
    rcases d with _|d
    --> ih : ∀ m < 0, ∀ (p : Pol), IsHomogeneous p m → ∃ f, (∀ (l : ℕ), f l ∈ ES l) ∧ p = ∑ l ∈ Finset.range (m + 1), f l
    --> h : IsHomogeneous p 0
    --> ⊢ ∃ n ≤ 0, ∃ f, (∀ (l : ℕ), f l ∈ ES l) ∧ ∑ j, (pderiv j) ((pderiv j) p) = ∑ l ∈ Finset.range n, f l
    · refine ⟨0,le_rfl,0,by simp,?_⟩
      --> ⊢ ∑ j, (pderiv j) ((pderiv j) p) = ∑ l ∈ Finset.range 0, 0 l
      rw [totalDegree_eq_zero_iff_eq_C.1 (Nat.le_zero.1 h.totalDegree_le)]; /-> ⊢ ∑ j, (pderiv j) ((pderiv j) (C (coeff 0 p))) = ∑ l ∈ Finset.range 0, 0 l -/ simp
    --> ih : ∀ m < d + 1, …;  h : IsHomogeneous p (d + 1)
    --> ⊢ ∃ n ≤ d + 1, ∃ f, (∀ (l : ℕ), f l ∈ ES l) ∧ ∑ j, (pderiv j) ((pderiv j) p) = ∑ l ∈ Finset.range n, f l
    · exact ⟨d+1-1-1+1,by omega,ih _ (by omega) _ (IsHomogeneous.sum _ _ _ fun j _ => h.pderiv.pderiv)⟩
  let g (l:ℕ) : Pol := (d*(d+1)-l*(l+1):ℝ)⁻¹•(rr*f l)
  have hg (l) : g l ∈ ES l := Submodule.smul_mem _ _ (by rw [mES,Lam_rr,mES.1 (hf l),mul_smul_comm])
  have top : p-∑ l ∈ Finset.range n, g l ∈ ES d := by
    rw [mES,map_sub,Lam_hom h,e,smul_sub,sub_sub,map_sum,Finset.mul_sum,Finset.smul_sum,← Finset.sum_add_distrib]
    --> ⊢ (↑d * (↑d + 1)) • p - ∑ x ∈ Finset.range n, (rr * f x + LamL (g x)) = (↑d * (↑d + 1)) • p - ∑ x ∈ Finset.range n, (↑d * (↑d + 1)) • g x
    congr 1; refine Finset.sum_congr rfl fun l hl => ?_
    --> l : ℕ;  hl : l ∈ Finset.range n  ⊢ rr * f l + LamL (g l) = (↑d * (↑d + 1)) • g l
    have : (l:ℝ) < d := by exact_mod_cast (Finset.mem_range.1 hl).trans_le hn
    rw [mES.1 (hg l),← eq_sub_iff_add_eq,← sub_smul]
    --> ⊢ rr * f l = (↑d * (↑d + 1) - ↑l * (↑l + 1)) • g l
    exact (smul_inv_smul₀ (by nlinarith [l.cast_nonneg (α := ℝ)]) _).symm
  refine ⟨fun l => (if l = d then p-∑ l ∈ Finset.range n, g l else 0)+(if l ∈ Finset.range n then g l else 0),fun l => add_mem ?_ ?_,?_⟩
  --> l : ℕ  ⊢ (if l = d then p - ∑ l ∈ Finset.range n, g l else 0) ∈ ES l
  · split_ifs with h; /-> h : l = d  ⊢ p - ∑ l ∈ Finset.range n, g l ∈ ES l -/ exacts [h ▸ top,zero_mem _]
  --> l : ℕ  ⊢ (if l ∈ Finset.range n then g l else 0) ∈ ES l
  · split_ifs; /-> h✝ : l ∈ Finset.range n  ⊢ g l ∈ ES l -/ exacts [hg l,zero_mem _]
  --> ⊢ p = ∑ l ∈ Finset.range (d + 1), (fun l => (if l = d then p - ∑ l ∈ Finset.range n, g l else 0) + if l ∈ Finset.range n then g l else 0) l
  · rw [Finset.sum_add_distrib,Finset.sum_ite_mem,Finset.inter_eq_right.2 (Finset.range_mono (by omega))]; /-> ⊢ p = (∑ x ∈ Finset.range (d + 1), if x = d then p - ∑ l ∈ Finset.range n, g l else 0) + ∑ i ∈ Finset.range n, g i -/ simp
lemma pol_dec (p : Pol) : p ∈ ⨆ l, ES l := by
  rw [← p.sum_homogeneousComponent]
  --> ⊢ ∑ i ∈ Finset.range (MvPolynomial.totalDegree p + 1), (MvPolynomial.homogeneousComponent i) p ∈ ⨆ l, ES l
  refine sum_mem fun d _ => ?_
  --> d : ℕ;  x✝ : d ∈ Finset.range (MvPolynomial.totalDegree p + 1)
  --> ⊢ (MvPolynomial.homogeneousComponent d) p ∈ ⨆ l, ES l
  obtain ⟨f,h,e⟩ := hom_dec d _ (MvPolynomial.homogeneousComponent_isHomogeneous d p)
  --> f : ℕ → Pol;  h : ∀ (l : ℕ), f l ∈ ES l
  --> e : (MvPolynomial.homogeneousComponent d) p = ∑ l ∈ Finset.range (d + 1), f l
  rw [e]; /-> ⊢ ∑ l ∈ Finset.range (d + 1), f l ∈ ⨆ l, ES l -/ exact sum_mem fun l _ => Submodule.mem_iSup_of_mem l (h l)
def ipp (p q : Pol) := ∫ o, ev p o.1*ev q o.1 ∂sg
lemma ev_smul (c:ℝ) (p x) : ev (c•p) x = c*ev p x := by simp [ev]
lemma ev_sum (s:Finset ℕ) (f : ℕ → Pol) (x) : ev (∑ l ∈ s, f l) x = ∑ l ∈ s, ev (f l) x := by simp [ev]
lemma ipp_orth {l m p q} (hp : p ∈ ES l) (hq : q ∈ ES m) (h : l ≠ m) : ipp p q = 0 := by
  have : ipp p (LamL q) = ipp q (LamL p) := (green (ev_cd p) q).symm.trans (Eq.trans (by simp only [mul_comm]) (green (ev_cd q) p))
  rw [mES.1 hp,mES.1 hq] at this
  --> this : ipp p ((↑m * (↑m + 1)) • q) = ipp q ((↑l * (↑l + 1)) • p)
  simp only [ipp,ev_smul,mul_left_comm (ev _ _),integral_const_mul] at this
  --> this : ↑m * (↑m + 1) * ∫ (a : ↑Sph), ev p ↑a * ev q ↑a ∂sg = ↑l * (↑l + 1) * ∫ (a : ↑Sph), ev q ↑a * ev p ↑a ∂sg
  simp only [mul_comm (ev q _)] at this
  --> this : ↑m * (↑m + 1) * ∫ (a : ↑Sph), ev p ↑a * ev q ↑a ∂sg = ↑l * (↑l + 1) * ∫ (a : ↑Sph), ev p ↑a * ev q ↑a ∂sg
  by_contra n
  --> n : ¬ipp p q = 0  ⊢ False
  have := mul_right_cancel₀ n this
  --> this : ↑m * (↑m + 1) = ↑l * (↑l + 1)
  norm_cast at this
  --> this : m * (m + 1) = l * (l + 1)
  exact h (by nlinarith)
lemma ipp_sum (s : Finset ℕ) {f : ℕ → Pol} (h : ∀ l, f l ∈ ES l) (c : ℕ → ℝ) :
    ipp (∑ l ∈ s, c l•f l) (∑ l ∈ s, f l) = ∑ l ∈ s, c l*ipp (f l) (f l) := by
  simp only [ipp,ev_sum,ev_smul,Finset.sum_mul_sum,mul_assoc]
  --> ⊢ ∫ (o : ↑Sph), ∑ x ∈ s, ∑ x_1 ∈ s, c x * (ev (f x) ↑o * ev (f x_1) ↑o) ∂sg = ∑ l ∈ s, c l * ∫ (o : ↑Sph), ev (f l) ↑o * ev (f l) ↑o ∂sg
  rw [integral_finset_sum _ fun _ _ => si]
  --> ⊢ ∑ i ∈ s, ∫ (a : ↑Sph), ∑ x ∈ s, c i * (ev (f i) ↑a * ev (f x) ↑a) ∂sg = …
  refine Finset.sum_congr rfl fun l hl => ?_
  --> l : ℕ;  hl : l ∈ s  ⊢ ∫ (a : ↑Sph), ∑ x ∈ s, c l * (ev (f l) ↑a * ev (f x) ↑a) ∂sg = …
  rw [integral_finset_sum _ fun _ _ => si]; simp only [integral_const_mul]
  --> ⊢ ∑ x ∈ s, c l * ∫ (a : ↑Sph), ev (f l) ↑a * ev (f x) ↑a ∂sg = c l * ∫ (o : ↑Sph), ev (f l) ↑o * ev (f l) ↑o ∂sg
  exact Finset.sum_eq_single_of_mem l hl fun m _ n => mul_eq_zero_of_right _ (ipp_orth (h l) (h m) n.symm)
lemma solve (p : Pol) : ∃ s z : Pol, Lam z = 0 ∧ p = Lam s+z ∧ ipp s (Lam s) ≤ ipp (Lam s) (Lam s)/2 := by
  obtain ⟨f,h,e⟩ := (Submodule.mem_iSup_iff_exists_finsupp _ _).1 (pol_dec p)
  --> f : ℕ →₀ Pol;  h : ∀ (i : ℕ), f i ∈ ES i;  e : (f.sum fun _i xi => xi) = p
  let S := f.support.erase 0
  have hS (l) (hl : l ∈ S) : (2:ℝ) ≤ l*(l+1) := by
    have := Nat.pos_of_ne_zero (Finset.ne_of_mem_erase hl); norm_cast; /-> this : 0 < l  ⊢ 2 ≤ l * (l + 1) -/ nlinarith
  have : Lam (∑ l ∈ S, (l*(l+1):ℝ)⁻¹•f l) = ∑ l ∈ S, f l := by
    change LamL _ = _
    --> ⊢ LamL (∑ l ∈ S, (↑l * (↑l + 1))⁻¹ • f l) = ∑ l ∈ S, f l
    rw [map_sum]; refine Finset.sum_congr rfl fun l hl => ?_
    --> l : ℕ;  hl : l ∈ S  ⊢ LamL ((↑l * (↑l + 1))⁻¹ • f l) = f l
    rw [map_smul,mES.1 (h l),inv_smul_smul₀ (by linarith [hS l hl])]
  refine ⟨∑ l ∈ S, (l*(l+1):ℝ)⁻¹•f l,f 0,by simpa [LamL] using mES.1 (h 0),?_,?_⟩ <;> rw [this]
  --> ⊢ p = ∑ l ∈ S, f l + f 0
  · rw [← e,Finsupp.sum]
    --> ⊢ ∑ a ∈ f.support, f a = ∑ l ∈ S, f l + f 0
    by_cases z : f 0 = 0
    --> z : f 0 = 0
    · rw [Finset.sum_erase _ z,z,add_zero]
    --> z : ¬f 0 = 0
    · rw [Finset.sum_erase_add _ _ (by simpa)]
  --> ⊢ ipp (∑ l ∈ S, (↑l * (↑l + 1))⁻¹ • f l) (∑ l ∈ S, f l) ≤ ipp (∑ l ∈ S, f l) (∑ l ∈ S, f l) / 2
  · have e := ipp_sum S h fun _ => 1
    --> e : ipp (∑ l ∈ S, 1 • f l) (∑ l ∈ S, f l) = ∑ l ∈ S, 1 * ipp (f l) (f l)
    simp only [one_smul] at e
    --> e : ipp (∑ x ∈ S, f x) (∑ x ∈ S, f x) = ∑ l ∈ S, 1 * ipp (f l) (f l)
    rw [ipp_sum S h,e,Finset.sum_div]
    --> ⊢ ∑ l ∈ S, (↑l * (↑l + 1))⁻¹ * ipp (f l) (f l) ≤ ∑ i ∈ S, 1 * ipp (f i) (f i) / 2
    refine Finset.sum_le_sum fun l hl => ?_
    --> l : ℕ;  hl : l ∈ S  ⊢ (↑l * (↑l + 1))⁻¹ * ipp (f l) (f l) ≤ 1 * ipp (f l) (f l) / 2
    have a := inv_anti₀ two_pos (hS l hl)
    --> a : (↑l * (↑l + 1))⁻¹ ≤ 2⁻¹
    have b : 0 ≤ ipp (f l) (f l) := integral_nonneg fun _ => mul_self_nonneg _
    nlinarith
lemma ker_const {z} (h : Lam z = 0) (a b : Sph) : ev z a.1 = ev z b.1 := by
  have g := green (ev_cd z) z
  --> g : ∫ (o : ↑Sph), ∑ j, LL j (j + 1) (ev z) ↑o * LL j (j + 1) (ev z) ↑o ∂sg = ∫ (o : ↑Sph), ev z ↑o * ev (Lam z) ↑o ∂sg
  have c := LL_cont (ev_cd z)
  --> c : ∀ (j k : Fin 3), Continuous (LL j k (ev z))
  have e0 (x) : ev 0 x = 0 := by simp [ev]
  simp only [h,e0,mul_zero,integral_zero] at g
  --> g : ∫ (o : ↑Sph), ∑ x, LL x (x + 1) (ev z) ↑o * LL x (x + 1) (ev z) ↑o ∂sg = 0
  have cc : Continuous fun o : Sph => ∑ i, LL i (i+1) (ev z) o.1*LL i (i+1) (ev z) o.1 := by fun_prop
  have : sg.IsOpenPosMeasure := by unfold sg; /-> ⊢ volume.toSphere.IsOpenPosMeasure -/ infer_instance
  rw [integral_eq_zero_iff_of_nonneg (fun o => Finset.sum_nonneg fun _ _ => mul_self_nonneg _) (sint cc), Continuous.ae_eq_iff_eq sg cc continuous_zero] at g
  --> g : (fun o => ∑ i, LL i (i + 1) (ev z) ↑o * LL i (i + 1) (ev z) ↑o) = 0
  have tan (x v : Space) (hx : ‖x‖ = 1) (hv : ⟪x,v⟫ = 0) : fderiv ℝ (ev z) x v = 0 := by
    have := (Finset.sum_mul_self_eq_zero_iff _ _).1 (congrFun g ⟨x,by simpa⟩)
    --> this : ∀ i ∈ Finset.univ, LL i (i + 1) (ev z) ↑⟨x, ⋯⟩ = 0
    have a := this 0 (by simp); have b := this 1 (by simp); have c := this 2 (by simp)
    --> a : LL 0 (0 + 1) (ev z) ↑⟨x, ⋯⟩ = 0;  b : LL 1 (1 + 1) (ev z) ↑⟨x, ⋯⟩ = 0
    --> c : LL 2 (2 + 1) (ev z) ↑⟨x, ⋯⟩ = 0
    have e : v = v 0•ee 0+v 1•ee 1+v 2•ee 2 := by ext i; /-> i : Fin 3  ⊢ v.ofLp i = (v.ofLp 0 • ee 0 + v.ofLp 1 • ee 1 + v.ofLp 2 • ee 2).ofLp i -/ fin_cases i <;> simp [ee_ap]
    have n := nsq x
    --> n : ‖x‖ ^ 2 = x.ofLp 0 ^ 2 + x.ofLp 1 ^ 2 + x.ofLp 2 ^ 2
    rw [hx] at n; rw [inn] at hv
    --> hv : x.ofLp 0 * v.ofLp 0 + x.ofLp 1 * v.ofLp 1 + x.ofLp 2 * v.ofLp 2 = 0
    --> n : 1 ^ 2 = x.ofLp 0 ^ 2 + x.ofLp 1 ^ 2 + x.ofLp 2 ^ 2
    rw [e]; simp [LL,pd] at a b c ⊢
    --> b : x.ofLp 1 * (fderiv ℝ (ev z) x) (ee 2) - x.ofLp 2 * (fderiv ℝ (ev z) x) (ee 1) = 0
    --> c : x.ofLp 2 * (fderiv ℝ (ev z) x) (ee 0) - x.ofLp 0 * (fderiv ℝ (ev z) x) (ee 2) = 0
    --> a : x.ofLp 0 * (fderiv ℝ (ev z) x) (ee 1) - x.ofLp 1 * (fderiv ℝ (ev z) x) (ee 0) = 0
    --> ⊢ v.ofLp 0 * (fderiv ℝ (ev z) x) (ee 0) + v.ofLp 1 * (fderiv ℝ (ev z) x) (ee 1) + v.ofLp 2 * (fderiv ℝ (ev z) x) (ee 2) = 0
    generalize fderiv ℝ (ev z) x = D at *
    --> D : Space →L[ℝ] ℝ;  b : x.ofLp 1 * D (ee 2) - x.ofLp 2 * D (ee 1) = 0
    --> c : x.ofLp 2 * D (ee 0) - x.ofLp 0 * D (ee 2) = 0;  a : x.ofLp 0 * D (ee 1) - x.ofLp 1 * D (ee 0) = 0
    --> ⊢ v.ofLp 0 * D (ee 0) + v.ofLp 1 * D (ee 1) + v.ofLp 2 * D (ee 2) = 0
    linear_combination (x 0*v 1-x 1*v 0)*a+(x 1*v 2-x 2*v 1)*b+(x 2*v 0-x 0*v 2)*c+(x 0*D (ee 0)+x 1*D (ee 1)+x 2*D (ee 2))*hv+(v 0*D (ee 0)+v 1*D (ee 1)+v 2*D (ee 2))*n
  let N (x : Space) := ‖x‖⁻¹•x
  have dN (x) (hx : x ≠ 0) : DifferentiableAt ℝ N x := ((differentiableAt_id.norm ℝ hx).inv (by simpa)).smul differentiableAt_id
  have nN (x) (hx : x ≠ 0) : ‖N x‖ = 1 := by simp [N,norm_smul,hx]
  have dz := (ev_cd z).differentiable one_ne_zero
  --> dz : Differentiable ℝ (ev z)
  have := (isOpen_compl_singleton (x := (0:Space))).is_const_of_fderiv_eq_zero (𝕜 := ℝ) (f := ev z ∘ N)
    (isConnected_compl_singleton_of_one_lt_rank (by rw [← Module.finrank_eq_rank]; simp) 0).isPreconnected
    (fun x hx => ((dz _).comp x (dN x hx)).differentiableWithinAt) (by
      --> ⊢ EqOn (fderiv ℝ (ev z ∘ N)) 0 {0}ᶜ
      intro x hx
      --> x : Space;  hx : x ∈ {0}ᶜ  ⊢ fderiv ℝ (ev z ∘ N) x = 0 x
      rw [fderiv_comp x (dz _) (dN x hx)]; ext v
      --> v : Space  ⊢ (fderiv ℝ (ev z) (N x) ∘SL fderiv ℝ N x) v = (0 x) v
      apply tan _ _ (nN x hx)
      --> ⊢ ⟪N x, ↑(fderiv ℝ N x) v⟫ = 0
      have := (dN x hx).hasFDerivAt.norm_sq.unique ((hasFDerivAt_const (1:ℝ) x).congr_of_eventuallyEq (by
        --> ⊢ (fun x => ‖N x‖ ^ 2) =ᶠ[𝓝 x] fun x => 1
        filter_upwards [eventually_ne_nhds hx] with y hy; /-> y : Space;  hy : y ≠ 0  ⊢ ‖N y‖ ^ 2 = 1 -/ simp [nN y hy]))
      --> this : 2 • (innerSL ℝ) (N x) ∘SL fderiv ℝ N x = 0
      simpa using congrArg (· v) this) (ne_zero_of_mem_unit_sphere a) (ne_zero_of_mem_unit_sphere b)
  --> this : (ev z ∘ N) ↑a = (ev z ∘ N) ↑b
  simpa [N] using this
lemma poinc {u : Space → ℝ} (h : ContDiff ℝ 1 u) (h0 : ∫ o, u o.1 ∂sg = 0) : 2*∫ o, u o.1^2 ∂sg ≤ ∫ o, ∑ j, LL j (j+1) u o.1^2 ∂sg := by
  have c := LL_cont h
  --> c : ∀ (j k : Fin 3), Continuous (LL j k u)
  have c0 := h.continuous
  --> c0 : Continuous u
  have key (p) : 2*∫ o, u o.1^2 ∂sg ≤ (∫ o, ∑ j, LL j (j+1) u o.1^2 ∂sg)+2*∫ o, (ev p o.1-u o.1)^2 ∂sg := by
    obtain ⟨s,z,hz,rfl,b⟩ := solve p
    --> s z : Pol;  hz : Lam z = 0;  b : ipp s (Lam s) ≤ ipp (Lam s) (Lam s) / 2
    --> ⊢ 2 * ∫ (o : ↑Sph), u ↑o ^ 2 ∂sg ≤ … + 2 * ∫ (o : ↑Sph), (ev (Lam s + z) ↑o - u ↑o) ^ 2 ∂sg
    have c1 := LL_cont (ev_cd s)
    --> c1 : ∀ (j k : Fin 3), Continuous (LL j k (ev s))
    obtain ⟨k,hk⟩ : ∃ k, ∀ o : Sph, ev z o.1 = k := ⟨_,fun o => ker_const hz o ⟨ee 0,by simp [ee]⟩⟩
    have g0 := green (u := fun _ => 1) contDiff_const s
    --> g0 : ∫ (o : ↑Sph), ∑ j, LL j (j + 1) (fun x => 1) ↑o * LL j (j + 1) (ev s) ↑o ∂sg = ∫ (o : ↑Sph), 1 * ev (Lam s) ↑o ∂sg
    have l0 (j k x) : LL j k (fun _ => 1) x = 0 := by simp [LL,pd]
    --> l0 : ∀ (j k : Fin 3) (x : Space), LL j k (fun x => 1) x = 0
    simp [l0] at g0
    --> g0 : 0 = ∫ (o : ↑Sph), ev (Lam s) ↑o ∂sg
    have : ∫ o, 2*u o.1^2+4*(∑ j, LL j (j+1) u o.1*LL j (j+1) (ev s) o.1)+2*(ev (Lam s) o.1*ev (Lam s) o.1)+4*k*ev (Lam s) o.1 ∂sg ≤ ∫ o, (∑ j, LL j (j+1) u o.1^2)+2*(ev (Lam s+z) o.1-u o.1)^2+4*(∑ j, LL j (j+1) (ev s) o.1*LL j (j+1) (ev s) o.1)+4*(u o.1*ev (Lam s) o.1)+4*k*u o.1 ∂sg := by
      refine integral_mono si si fun o => ?_
      --> o : ↑Sph
      --> ⊢ 2 * u ↑o ^ 2 + 4 * ∑ j, LL j (j + 1) u ↑o * LL j (j + 1) (ev s) ↑o + 2 * (ev (Lam s) ↑o * ev (Lam s) ↑o) + 4 * k * ev (Lam s) ↑o ≤ ∑ j, LL j (j + 1) u ↑o ^ 2 + 2 * (ev (Lam s + z) ↑o - u ↑o) ^ 2 + 4 * ∑ j, LL j (j + 1) (ev s) ↑o * LL j (j + 1) (ev s) ↑o + 4 * (u ↑o * ev (Lam s) ↑o) + 4 * k * u ↑o
      have : ev (Lam s+z) o.1 = ev (Lam s) o.1+k := by rw [← hk o]; /-> ⊢ ev (Lam s + z) ↑o = ev (Lam s) ↑o + ev z ↑o -/ simp [ev]
      have q : 0 ≤ ∑ j, (LL j (j+1) u o.1-2*LL j (j+1) (ev s) o.1)^2 := by positivity
      simp only [this,Fin.sum_univ_three] at q ⊢
      --> q : 0 ≤ (LL 0 (0 + 1) u ↑o - 2 * LL 0 (0 + 1) (ev s) ↑o) ^ 2 + (LL 1 (1 + 1) u ↑o - 2 * LL 1 (1 + 1) (ev s) ↑o) ^ 2 + (LL 2 (2 + 1) u ↑o - 2 * LL 2 (2 + 1) (ev s) ↑o) ^ 2
      --> ⊢ (long)
      linarith [sq_nonneg k]
    repeat rw [integral_add si si] at this
    simp only [integral_const_mul,green h,green (ev_cd s),h0,← g0] at this
    --> this : 2 * ∫ (a : ↑Sph), u ↑a ^ 2 ∂sg + 4 * ∫ (o : ↑Sph), u ↑o * ev (Lam s) ↑o ∂sg + 2 * ∫ (a : ↑Sph), ev (Lam s) ↑a * ev (Lam s) ↑a ∂sg + 4 * k * 0 ≤ ∫ (a : ↑Sph), ∑ x, LL x (x + 1) u ↑a ^ 2 ∂sg + 2 * ∫ (a : ↑Sph), (ev (Lam s + z) ↑a - u ↑a) ^ 2 ∂sg + 4 * ∫ (o : ↑Sph), ev s ↑o * ev (Lam s) ↑o ∂sg + 4 * ∫ (o : ↑Sph), u ↑o * ev (Lam s) ↑o ∂sg + 4 * k * 0
    unfold ipp at b; /-> b : ∫ (o : ↑Sph), ev s ↑o * ev (Lam s) ↑o ∂sg ≤ (∫ (o : ↑Sph), ev (Lam s) ↑o * ev (Lam s) ↑o ∂sg) / 2 -/ linarith
  refine le_of_forall_pos_le_add fun e he => ?_
  --> e : ℝ;  he : 0 < e
  --> ⊢ 2 * ∫ (o : ↑Sph), u ↑o ^ 2 ∂sg ≤ ∫ (o : ↑Sph), ∑ j, LL j (j + 1) u ↑o ^ 2 ∂sg + e
  obtain ⟨⟨_,p,rfl⟩,hp⟩ := ContinuousMap.exists_mem_subalgebra_near_continuous_of_separatesPoints res.range (by
    --> ⊢ res.range.SeparatesPoints
    intro a b n
    --> a b : ↑Sph;  n : a ≠ b  ⊢ ∃ f ∈ (fun f => ⇑f) '' ↑res.range, f a ≠ f b
    obtain ⟨i,hi⟩ : ∃ i, a.1 i ≠ b.1 i := by by_contra! q; /-> q : ∀ (i : Fin 3), (↑a).ofLp i = (↑b).ofLp i  ⊢ False -/ exact n (by ext i; /-> i : Fin 3  ⊢ (↑a).ofLp i = (↑b).ofLp i -/ exact q i)
    exact ⟨_,⟨res (.X i),⟨_,rfl⟩,rfl⟩,by simpa [res] using hi⟩) (fun o => u o.1) (by fun_prop) √(e/(8*Real.pi)) (by positivity)
  --> p : Pol;  hp : ∀ (x : ↑Sph), ‖↑⟨res.toRingHom p, ⋯⟩ x - u ↑x‖ < √(e / (8 * Real.pi))
  have : ∫ o, (ev p o.1-u o.1)^2 ∂sg ≤ ∫ o, e/(8*Real.pi) ∂sg := integral_mono si si fun o => by
    --> o : ↑Sph  ⊢ (ev p ↑o - u ↑o) ^ 2 ≤ e / (8 * Real.pi)
    have := (Real.lt_sqrt (norm_nonneg _)).1 (hp o)
    --> this : ‖↑⟨res.toRingHom p, ⋯⟩ o - u ↑o‖ ^ 2 < e / (8 * Real.pi)
    simpa [res_ap] using this.le
  rw [integral_const,sg_univ,show (4*Real.pi)•(e/(8*Real.pi)) = e/2 by simp; field_simp; ring] at this
  --> this : ∫ (o : ↑Sph), (ev p ↑o - u ↑o) ^ 2 ∂sg ≤ e / 2
  linarith [key p]
abbrev XX := Fin 34 → Space
structure CS {E} [NormedAddCommGroup E] [NormedSpace ℝ E] (u : E → ℝ) : Prop where
  d : ContDiff ℝ 1 u
  s : HasCompactSupport u
section
variable {E : Type} [NormedAddCommGroup E] [NormedSpace ℝ E] {u : E → ℝ}
lemma CS.c (h : CS u) : Continuous u := h.d.continuous
lemma CS.df (h : CS u) : Differentiable ℝ u := h.d.differentiable one_ne_zero
lemma CS.cf (h : CS u) : Continuous (fderiv ℝ u) := h.d.continuous_fderiv one_ne_zero
lemma CS.sup (h : CS u) {f : E → ℝ} (z : ∀ x, u x = 0 → fderiv ℝ u x = 0 → f x = 0) : HasCompactSupport f :=
  .intro h.s fun x hx => z x (image_eq_zero_of_notMem_tsupport hx) (fderiv_of_notMem_tsupport ℝ hx)
lemma CS.int [MeasureSpace E] [BorelSpace E] [IsFiniteMeasureOnCompacts (volume : Measure E)] (h : CS u) {f : E → ℝ} (c : Continuous f) (z : ∀ x, u x = 0 → fderiv ℝ u x = 0 → f x = 0) : Integrable f :=
  c.integrable_of_hasCompactSupport (h.sup z)
end
def gr (u : Space → ℝ) (x : Space) : Space := WithLp.toLp 2 fun k => pd k u x
lemma gr_c {u} (h : ContDiff ℝ 1 u) : Continuous (gr u) := by
  have := pd_cont h; unfold gr; fun_prop
lemma gr_z {u x} (h : fderiv ℝ u x = 0) : gr u x = 0 := by ext; /-> i✝ : Fin 3  ⊢ (gr u x).ofLp i✝ = WithLp.ofLp 0 i✝ -/ simp [gr,pd,h]
lemma gr_inn (u x v) : fderiv ℝ u x v = ⟪v,gr u x⟫ := by
  have e : v = v 0•ee 0+v 1•ee 1+v 2•ee 2 := by ext i; fin_cases i <;> simp [ee_ap]
  conv_lhs => rw [e]
  simp [inn,gr,pd]
lemma ray {u : Space → ℝ} (h : ContDiff ℝ 1 u) (o : Space) (r:ℝ) : HasDerivAt (fun r:ℝ => u (r•o)) ⟪o,gr u (r•o)⟫ r := by
  have := (h.differentiable one_ne_zero _).hasFDerivAt.comp_hasDerivAt r ((hasDerivAt_id r).smul_const o)
  --> this : HasDerivAt (u ∘ fun y => id y • o) ((fderiv ℝ u (id r • o)) (1 • o)) r
  simpa [gr_inn,comp_def] using this
lemma coul_loc : LocallyIntegrable (fun x : Space => 1/‖x‖) := …  -- left out, as it's proved elsewhere
lemma coul_int {f : Space → ℝ} (c : Continuous f) (s : HasCompactSupport f) : Integrable (fun x => 1/‖x‖*f x) :=
  coul_loc.integrable_smul_right_of_hasCompactSupport c s
lemma hardy3 {u : Space → ℝ} (h : CS u) {e:ℝ} (he : 0 < e) : Integrable (fun x => 1/‖x‖*u x^2) ∧ ∫ x, 1/‖x‖*u x^2 ≤ ∫ x, e*‖gr u x‖^2+1/(4*e)*u x^2 := by
  have c := h.c; have c1 := gr_c h.d
  --> c : Continuous u;  c1 : Continuous (gr u)
  have i1 : Integrable (fun x => 1/‖x‖*u x^2) := coul_int (by fun_prop) (h.sup (by simp +contextual))
  have i2 : Integrable (fun x => e*‖gr u x‖^2+1/(4*e)*u x^2) := h.int (by fun_prop) (by simp +contextual [gr_z])
  have i3 : Integrable (fun x => 1/‖x‖*(u x^2+u x*⟪x,gr u x⟫)) := coul_int (by fun_prop) (h.sup (by simp +contextual))
  obtain ⟨R,R0,hR⟩ := h.s.exists_pos_le_norm
  --> R : ℝ;  R0 : 0 < R;  hR : ∀ (x : Space), R ≤ ‖x‖ → u x = 0
  have z : ∫ x, 1/‖x‖*(u x^2+u x*⟪x,gr u x⟫) = 0 := by
    rw [(polar i3).2.1,setIntegral_eq_of_subset_of_forall_diff_eq_zero measurableSet_Ioi (Ioc_subset_Ioi_self : Ioc 0 R ⊆ _)]
    --> ⊢ ∫ (x : ℝ) in Ioc 0 R, x ^ 2 * ∫ (o : ↑Sph), 1 / ‖x • ↑o‖ * (u (x • ↑o) ^ 2 + u (x • ↑o) * ⟪x • ↑o, gr u (x • ↑o)⟫) ∂sg ∂volume = 0
    · let f (r:ℝ) (o:Sph) := r*u (r•o.1)^2+r^2*u (r•o.1)*⟪o.1,gr u (r•o.1)⟫
      trans ∫ r in Ioc 0 R, ∫ o, f r o ∂sg
      --> ⊢ … = ∫ (r : ℝ) in Ioc 0 R, ∫ (o : ↑Sph), f r o ∂sg
      · refine setIntegral_congr_fun measurableSet_Ioc fun r hr => ?_
        --> r : ℝ;  hr : r ∈ Ioc 0 R
        --> ⊢ r ^ 2 * ∫ (o : ↑Sph), 1 / ‖r • ↑o‖ * (u (r • ↑o) ^ 2 + u (r • ↑o) * ⟪r • ↑o, gr u (r • ↑o)⟫) ∂sg = ∫ (o : ↑Sph), f r o ∂sg
        simp only [← integral_const_mul,nrm_smul _ hr.1.le,real_inner_smul_left,f]
        --> ⊢ ∫ (a : ↑Sph), r ^ 2 * (1 / r * (u (r • ↑a) ^ 2 + u (r • ↑a) * (r * ⟪↑a, gr u (r • ↑a)⟫))) ∂sg = ∫ (o : ↑Sph), r * u (r • ↑o) ^ 2 + r ^ 2 * u (r • ↑o) * ⟪↑o, gr u (r • ↑o)⟫ ∂sg
        congr 1; ext o; /-> o : ↑Sph  ⊢ r ^ 2 * (1 / r * (u (r • ↑o) ^ 2 + u (r • ↑o) * (r * ⟪↑o, gr u (r • ↑o)⟫))) = … -/ field_simp
      --> ⊢ ∫ (r : ℝ) in Ioc 0 R, ∫ (o : ↑Sph), f r o ∂sg = 0
      rw [integral_integral_swap]
      --> ⊢ ∫ (y : ↑Sph), ∫ (x : ℝ) in Ioc 0 R, f x y ∂sg = 0
      · refine integral_eq_zero_of_ae (ae_of_all _ fun o => ?_)
        --> o : ↑Sph  ⊢ (fun y => ∫ (x : ℝ) in Ioc 0 R, f x y) o = 0 o
        dsimp only
        --> ⊢ ∫ (x : ℝ) in Ioc 0 R, f x o = 0 o
        rw [← intervalIntegral.integral_of_le R0.le,intervalIntegral.integral_eq_sub_of_hasDerivAt (f := fun r:ℝ => (r*u (r•o.1))^2/2)]
        --> ⊢ (R * u (R • ↑o)) ^ 2 / 2 - (0 * u (0 • ↑o)) ^ 2 / 2 = 0 o
        · simp [hR _ (nrm_smul o R0.le).ge]
        --> ⊢ ∀ x ∈ uIcc 0 R, HasDerivAt (fun r => (r * u (r • ↑o)) ^ 2 / 2) (f x o) x
        · intro r _
          --> r : ℝ;  a✝ : r ∈ uIcc 0 R  ⊢ HasDerivAt (fun r => (r * u (r • ↑o)) ^ 2 / 2) (f r o) r
          exact ((((hasDerivAt_id' r).fun_mul (ray h.d o.1 r)).fun_pow 2).div_const 2).congr_deriv (by simp [f]; /-> ⊢ 2 * (r * u (r • ↑o)) * (u (r • ↑o) + r * ⟪↑o, gr u (r • ↑o)⟫) / 2 = r * u (r • ↑o) ^ 2 + r ^ 2 * u (r • ↑o) * ⟪↑o, gr u (r • ↑o)⟫ -/ ring)
        --> ⊢ IntervalIntegrable (fun x => f x o) volume 0 R
        · exact Continuous.intervalIntegrable (by fun_prop) _ _
      --> ⊢ Integrable (uncurry f) ((volume.restrict (Ioc 0 R)).prod sg)
      · rw [← Measure.restrict_univ (μ := sg),Measure.prod_restrict]
        --> ⊢ Integrable (uncurry f) ((volume.prod sg).restrict (Ioc 0 R ×ˢ univ))
        exact (ContinuousOn.integrableOn_compact (isCompact_Icc.prod isCompact_univ) (Continuous.continuousOn (by unfold f; fun_prop))).mono_set (prod_mono Ioc_subset_Icc_self le_rfl)
    --> ⊢ ∀ x ∈ Ioi 0 \ Ioc 0 R, x ^ 2 * ∫ (o : ↑Sph), 1 / ‖x • ↑o‖ * (u (x • ↑o) ^ 2 + u (x • ↑o) * ⟪x • ↑o, gr u (x • ↑o)⟫) ∂sg = 0
    · rintro r ⟨a,b⟩
      --> r : ℝ;  a : r ∈ Ioi 0;  b : r ∉ Ioc 0 R
      --> ⊢ r ^ 2 * ∫ (o : ↑Sph), 1 / ‖r • ↑o‖ * (u (r • ↑o) ^ 2 + u (r • ↑o) * ⟪r • ↑o, gr u (r • ↑o)⟫) ∂sg = 0
      have (o:Sph) : u (r•o.1) = 0 := hR _ (by rw [nrm_smul o (le_of_lt a)]; by_contra! q; /-> o : ↑Sph;  q : r < R  ⊢ False -/ exact b ⟨a,q.le⟩)
      simp [this]
  refine ⟨i1,?_⟩
  --> ⊢ ∫ (x : Space), 1 / ‖x‖ * u x ^ 2 ≤ ∫ (x : Space), e * ‖gr u x‖ ^ 2 + 1 / (4 * e) * u x ^ 2
  refine (integral_mono i1 (i2.add i3) fun x => ?_).trans (by rw [integral_add' i2 i3,z,add_zero])
  --> x : Space  ⊢ 1 / ‖x‖ * u x ^ 2 ≤ ((fun x => …) + fun x => 1 / ‖x‖ * (u x ^ 2 + u x * ⟪x, gr u x⟫)) x
  have : (1/‖x‖*⟪x,gr u x⟫)^2 ≤ ‖gr u x‖^2 := by
    rw [sq_le_sq]; simp only [one_div_mul_eq_div,abs_div,abs_norm]
    --> ⊢ |⟪x, gr u x⟫| / ‖x‖ ≤ ‖gr u x‖
    exact div_le_of_le_mul₀ (norm_nonneg _) (norm_nonneg _) (by rw [mul_comm]; /-> ⊢ |⟪x, gr u x⟫| ≤ ‖x‖ * ‖gr u x‖ -/ exact abs_real_inner_le_norm _ _)
  have q (a b:ℝ) : 0 ≤ e*a^2+1/(4*e)*b^2+a*b := by
    rw [show e*a^2+1/(4*e)*b^2+a*b = (2*e*a+b)^2/(4*e) by field_simp; ring]; /-> ⊢ 0 ≤ (2 * e * a + b) ^ 2 / (4 * e) -/ positivity
  simp only [Pi.add_apply]
  --> ⊢ 1 / ‖x‖ * u x ^ 2 ≤ e * ‖gr u x‖ ^ 2 + 1 / (4 * e) * u x ^ 2 + 1 / ‖x‖ * (u x ^ 2 + u x * ⟪x, gr u x⟫)
  linarith [q (1/‖x‖*⟪x,gr u x⟫) (u x),mul_le_mul_of_nonneg_left this he.le]

def ins (i : Fin 34) : Space × (Fin 33 → Space) ≃ᵐ XX := (MeasurableEquiv.piFinSuccAbove (fun _ => Space) i).symm
lemma ins_mp (i) : MeasurePreserving (ins i) (volume.prod volume) volume := (volume_preserving_piFinSuccAbove (fun _ => Space) i).symm
lemma ins_up (i y z) : update (ins i (0,z)) i y = ins i (y,z) := by
  simp [ins,MeasurableEquiv.piFinSuccAbove,Fin.insertNthEquiv]
lemma ins_int (i) {F : XX → ℝ} : Integrable (fun p => F (ins i p)) (volume.prod volume) ↔ Integrable F :=
  (ins_mp i).integrable_comp_emb (ins i).measurableEmbedding
lemma ins_eq (i) {F : XX → ℝ} (h : Integrable F) : ∫ x, F x = ∫ z, ∫ y, F (update (ins i (0,z)) i y) := by
  rw [← (ins_mp i).integral_comp' F,integral_prod_symm _ ((ins_int i).2 h)]; /-> ⊢ ∫ (y : Fin 33 → Space) (x : Space), F ((ins i) (x, y)) = … -/ simp only [ins_up]
lemma slice_nn (i) {F : XX → ℝ} (h : Integrable F) (s : ∀ x, 0 ≤ ∫ y, F (update x i y)) : 0 ≤ ∫ x, F x := by
  rw [ins_eq i h]; /-> ⊢ 0 ≤ ∫ (z : Fin 33 → Space) (y : Space), F (update ((ins i) (0, z)) i y) -/ exact integral_nonneg fun _ => s _
lemma slice_eq (i) {F G : XX → ℝ} (h : Integrable F) (g : Integrable G) (s : ∀ x, ∫ y, F (update x i y) = ∫ y, G (update x i y)) : ∫ x, F x = ∫ x, G x := by
  rw [ins_eq i h,ins_eq i g]; /-> ⊢ ∫ (z : Fin 33 → Space) (y : Space), F (update ((ins i) (0, z)) i y) = ∫ (z : Fin 33 → Space) (y : Space), G (update ((ins i) (0, z)) i y) -/ simp only [s]
lemma slice_le (i) {F G : XX → ℝ} (m : Measurable F) (n : ∀ x, 0 ≤ F x) (g : Integrable G)
    (s : ∀ x, Integrable (fun y => F (update x i y)) ∧ ∫ y, F (update x i y) ≤ ∫ y, G (update x i y)) : Integrable F ∧ ∫ x, F x ≤ ∫ x, G x := by
  have s' (z) := s (ins i (0,z))
  --> s' : ∀ (z : Fin 33 → Space), Integrable (fun y => F (update ((ins i) (0, z)) i y)) volume ∧ ∫ (y : Space), F (update ((ins i) (0, z)) i y) ≤ ∫ (y : Space), G (update ((ins i) (0, z)) i y)
  simp only [ins_up] at s'
  --> s' : ∀ (z : Fin 33 → Space), Integrable (fun y => F ((ins i) (y, z))) volume ∧ ∫ (y : Space), F ((ins i) (y, z)) ≤ ∫ (y : Space), G ((ins i) (y, z))
  have m' : AEStronglyMeasurable (fun p => F (ins i p)) (volume.prod volume) := (m.comp (ins i).measurable).aestronglyMeasurable
  have g' := ((ins_int i).2 g).integral_prod_right
  --> g' : Integrable (fun y => ∫ (x : Space), G ((ins i) (x, y))) volume
  have f' : Integrable (fun z => ∫ y, F (ins i (y,z))) := g'.mono' m'.prod_swap.integral_prod_right' (ae_of_all _ fun z => by
    --> z : Fin 33 → Space  ⊢ ‖∫ (y : Space), F ((ins i) (y, z))‖ ≤ ∫ (x : Space), G ((ins i) (x, z))
    rw [Real.norm_of_nonneg (integral_nonneg fun _ => n _)]; /-> ⊢ ∫ (x : Space), F ((ins i) (x, z)) ≤ ∫ (x : Space), G ((ins i) (x, z)) -/ exact (s' z).2)
  have f : Integrable F := by
    rw [← ins_int i,integrable_prod_iff' m']
    --> ⊢ (∀ᵐ (y : Fin 33 → Space), Integrable (fun x => F ((ins i) (x, y))) volume) ∧ Integrable (fun y => ∫ (x : Space), ‖F ((ins i) (x, y))‖) volume
    exact ⟨ae_of_all _ fun z => (s' z).1,by simpa only [Real.norm_of_nonneg (n _)] using f'⟩
  refine ⟨f,?_⟩
  --> ⊢ ∫ (x : XX), F x ≤ ∫ (x : XX), G x
  rw [ins_eq i f,ins_eq i g]; simp only [ins_up]
  --> ⊢ ∫ (z : Fin 33 → Space) (y : Space), F ((ins i) (y, z)) ≤ ∫ (z : Fin 33 → Space) (y : Space), G ((ins i) (y, z))
  exact integral_mono f' g' fun z => (s' z).2
def EE (i : Fin 34) (k : Fin 3) : XX := Pi.single i (ee k)
def GG (u : XX → ℝ) (i : Fin 34) (x : XX) : Space := WithLp.toLp 2 fun k => fderiv ℝ u x (EE i k)
lemma CS.g {u} (h : CS u) (i) : Continuous (GG u i) := by have := h.cf; unfold GG; /-> this : Continuous (fderiv ℝ u)  ⊢ Continuous fun x => WithLp.toLp 2 fun k => (fderiv ℝ u x) (EE i k) -/ fun_prop
lemma GG_z {u x} (h : fderiv ℝ u x = 0) (i) : GG u i x = 0 := by ext; /-> i✝ : Fin 3  ⊢ (GG u i x).ofLp i✝ = WithLp.ofLp 0 i✝ -/ simp [GG,h]
def kin (u : XX → ℝ) (x : XX) := ∑ i, ‖GG u i x‖^2/2
lemma kin_eq (u x) : kin u x = ∑ i, ∑ k, fderiv ℝ u x (EE i k)^2/2 := by
  simp [kin,EuclideanSpace.norm_sq_eq,GG,Finset.sum_div]
lemma kin_nn (u x) : 0 ≤ kin u x := by unfold kin; /-> ⊢ 0 ≤ ∑ i, ‖GG u i x‖ ^ 2 / 2 -/ positivity
lemma kin_ge (u x i) : ‖GG u i x‖^2/2 ≤ kin u x := Finset.single_le_sum (f := fun i => ‖GG u i x‖^2/2) (fun _ _ => by positivity) (Finset.mem_univ i)
lemma CS.k {u} (h : CS u) : Continuous (kin u) := by have := h.g; unfold kin; /-> this : ∀ (i : Fin 34), Continuous (GG u i)  ⊢ Continuous fun x => ∑ i, ‖GG u i x‖ ^ 2 / 2 -/ fun_prop
macro "ci" h:term:max : term => `(CS.int $h (by have := CS.c $h; have := CS.g $h; have := CS.k $h; fun_prop) (by intro x a b; simp [a,b,GG_z b,kin]))
def sl (u : XX → ℝ) (x : XX) (i : Fin 34) (c y : Space) := u (update x i (y+c))
lemma sup_up {u : XX → ℝ} (h : HasCompactSupport u) (x i) : HasCompactSupport fun y => u (update x i y) :=
  h.comp_isClosedEmbedding (isClosedEmbedding_update x i)
lemma CS.slice {u} (h : CS u) (x i c) : CS (sl u x i c) :=
  ⟨h.d.comp ((contDiff_update 1 x i).comp (by fun_prop)),(sup_up h.s x i).comp_homeomorph (Homeomorph.addRight c)⟩
lemma gr_sl {u} (h : CS u) (x i c y) : gr (sl u x i c) y = GG u i (update x i (y+c)) := by
  have a := (h.df _).hasFDerivAt.comp (y+c) (hasFDerivAt_update (𝕜 := ℝ) x (i := i) (y+c))
  --> a : HasFDerivAt (u ∘ update x i) (fderiv ℝ u (update x i (y + c)) ∘SL ContinuousLinearMap.pi (Pi.single i (ContinuousLinearMap.id ℝ Space))) (y + c)
  have b := (hasFDerivAt_comp_add_right c).2 a
  --> b : HasFDerivAt (fun x_1 => (u ∘ update x i) (x_1 + c)) (fderiv ℝ u (update x i (y + c)) ∘SL ContinuousLinearMap.pi (Pi.single i (ContinuousLinearMap.id ℝ Space))) y
  have : HasFDerivAt (sl u x i c) _ y := b
  --> this : HasFDerivAt (sl u x i c) (fderiv ℝ u (update x i (y + c)) ∘SL ContinuousLinearMap.pi (Pi.single i (ContinuousLinearMap.id ℝ Space))) y
  ext k; simp only [gr,pd,GG,this.fderiv]; simp
  --> k : Fin 3
  --> ⊢ ((fderiv ℝ u (update x i (y + c))) fun i_1 => (Pi.single i (ContinuousLinearMap.id ℝ Space) i_1) (ee k)) = (fderiv ℝ u (update x i (y + c))) (EE i k)
  congr 1; ext1 j; /-> j : Fin 34  ⊢ (Pi.single i (ContinuousLinearMap.id ℝ Space) j) (ee k) = EE i k j -/ by_cases e : j = i <;> simp [EE,e]
lemma hardy {u : XX → ℝ} (h : CS u) (i) (c : XX → Space) (m : Measurable c) (hc : ∀ x y, c (update x i y) = c x) {e:ℝ} (he : 0 < e) :
    Integrable (fun x => 1/‖x i-c x‖*u x^2) ∧ ∫ x, 1/‖x i-c x‖*u x^2 ≤ ∫ x, e*‖GG u i x‖^2+1/(4*e)*u x^2 := by
  have := h.c
  --> this : Continuous u
  refine slice_le i (by fun_prop) (fun _ => by positivity) (ci h) fun x => ?_
  --> x : Fin 34 → Space
  --> ⊢ Integrable (fun y => 1 / ‖update x i y i - c (update x i y)‖ * u (update x i y) ^ 2) volume ∧ ∫ (y : Space), 1 / ‖update x i y i - c (update x i y)‖ * u (update x i y) ^ 2 ≤ ∫ (y : Space), e * ‖GG u i (update x i y)‖ ^ 2 + 1 / (4 * e) * u (update x i y) ^ 2
  obtain ⟨a,b⟩ := hardy3 (h.slice x i (c x)) he
  --> a : Integrable (fun x_1 => 1 / ‖x_1‖ * sl u x i (c x) x_1 ^ 2) volume
  --> b : ∫ (x_1 : Space), 1 / ‖x_1‖ * sl u x i (c x) x_1 ^ 2 ≤ ∫ (x_1 : Space), e * ‖gr (sl u x i (c x)) x_1‖ ^ 2 + 1 / (4 * e) * sl u x i (c x) x_1 ^ 2
  constructor
  --> ⊢ Integrable (fun y => 1 / ‖update x i y i - c (update x i y)‖ * u (update x i y) ^ 2) volume
  · simpa [hc,sl] using a.comp_sub_right (c x)
  --> ⊢ ∫ (y : Space), 1 / ‖update x i y i - c (update x i y)‖ * u (update x i y) ^ 2 ≤ ∫ (y : Space), e * ‖GG u i (update x i y)‖ ^ 2 + 1 / (4 * e) * u (update x i y) ^ 2
  · rw [← integral_add_right_eq_self _ (c x)]
    --> ⊢ ∫ (x_1 : Space), 1 / ‖update x i (x_1 + c x) i - c (update x i (x_1 + c x))‖ * u (update x i (x_1 + c x)) ^ 2 ∂volume ≤ …
    conv_rhs => rw [← integral_add_right_eq_self _ (c x)]
    --> ⊢ … ≤ ∫ (x_1 : Space), e * ‖GG u i (update x i (x_1 + c x))‖ ^ 2 + 1 / (4 * e) * u (update x i (x_1 + c x)) ^ 2 ∂volume
    simpa [hc,sl,gr_sl h] using b
def NN (u : XX → ℝ) := ∫ x, kin u x+u x^2
lemma NN_nn (u) : 0 ≤ NN u := integral_nonneg fun x => add_nonneg (kin_nn _ _) (sq_nonneg _)
def Ctl (U : XX → ℝ) := ∃ C, ∀ u, CS u → Integrable (fun x => U x*u x^2) ∧ ∫ x, U x*u x^2 ≤ C*NN u
lemma ctl_coul (i) (c : XX → Space) (m : Measurable c) (hc : ∀ x y, c (update x i y) = c x) : Ctl fun x => 1/‖x i-c x‖ := by
  refine ⟨2,fun u h => ?_⟩
  --> u : XX → ℝ;  h : CS u
  --> ⊢ Integrable (fun x => (fun x => 1 / ‖x i - c x‖) x * u x ^ 2) volume ∧ ∫ (x : XX), (fun x => 1 / ‖x i - c x‖) x * u x ^ 2 ≤ 2 * NN u
  obtain ⟨a,b⟩ := hardy h i c m hc one_pos
  --> a : Integrable (fun x => 1 / ‖x i - c x‖ * u x ^ 2) volume
  --> b : ∫ (x : XX), 1 / ‖x i - c x‖ * u x ^ 2 ≤ ∫ (x : XX), 1 * ‖GG u i x‖ ^ 2 + 1 / (4 * 1) * u x ^ 2
  refine ⟨a,b.trans ?_⟩
  --> ⊢ ∫ (x : XX), 1 * ‖GG u i x‖ ^ 2 + 1 / (4 * 1) * u x ^ 2 ≤ 2 * NN u
  rw [NN,← integral_const_mul]
  --> ⊢ ∫ (x : XX), 1 * ‖GG u i x‖ ^ 2 + 1 / (4 * 1) * u x ^ 2 ≤ ∫ (a : XX), 2 * (kin u a + u a ^ 2)
  exact integral_mono (ci h) (ci h) fun x => by dsimp only; /-> x : XX  ⊢ 1 * ‖GG u i x‖ ^ 2 + 1 / (4 * 1) * u x ^ 2 ≤ 2 * (kin u x + u x ^ 2) -/ linarith [kin_ge u x i,sq_nonneg (u x)]
lemma Ctl.loc {U} (h : Ctl U) : LocallyIntegrable U := by
  intro x
  --> x : XX  ⊢ IntegrableAtFilter U (𝓝 x) volume
  let b : ContDiffBump x := ⟨1,2,one_pos,one_lt_two⟩
  obtain ⟨C,h⟩ := h
  --> C : ℝ
  --> h : ∀ (u : XX → ℝ), CS u → Integrable (fun x => U x * u x ^ 2) volume ∧ ∫ (x : XX), U x * u x ^ 2 ≤ C * NN u
  refine ⟨Metric.closedBall x 1,Metric.closedBall_mem_nhds _ one_pos,(h b ⟨b.contDiff (n := 1),b.hasCompactSupport⟩).1.integrableOn.congr_fun (fun y hy => ?_) measurableSet_closedBall⟩
  --> y : XX;  hy : y ∈ Metric.closedBall x 1  ⊢ (fun x_1 => U x_1 * ↑b x_1 ^ 2) y = U y
  simp [b.one_of_mem_closedBall hy]
lemma ctl_n (i) (c : Space) : Ctl fun x => 1/‖x i-c‖ := ctl_coul i (fun _ => c) measurable_const (by simp)
lemma ctl_e (i j) : Ctl fun x => 1/‖x i-x j‖ := by
  by_cases h : j = i
  --> h : j = i
  · exact ⟨0,by simp [h]⟩
  --> h : ¬j = i
  exact ctl_coul i (fun x => x j) (by fun_prop) (by simp [h])
lemma CS.iv {u V : XX → ℝ} (h : CS u) (v : LocallyIntegrable V) : Integrable fun x => V x*u x^2 :=
  v.integrable_smul_right_of_hasCompactSupport (h.c.pow 2) (h.sup (by simp +contextual))
def qq (V u : XX → ℝ) (x : XX) := kin u x+V x*u x^2
lemma CS.iq {u V : XX → ℝ} (h : CS u) (v : LocallyIntegrable V) : Integrable (qq V u) :=
  Integrable.add (f := kin u) (ci h) (h.iv v)
def PosV (V : XX → ℝ) := ∀ u, CS u → Pauli 17 u → 0 ≤ ∫ x, qq V u x
def prm (s : Equiv.Perm (Fin 34)) : XX ≃L[ℝ] XX := (LinearEquiv.funCongrLeft ℝ Space s).toContinuousLinearEquiv
lemma prm_ap (s x) : prm s x = x ∘ s := rfl
lemma int_prm (s : Equiv.Perm (Fin 34)) (f : XX → ℝ) : ∫ x : XX, f (x ∘ s) = ∫ x, f x :=
  (volume_measurePreserving_piCongrLeft (fun _ => Space) s).symm.integral_comp' f
instance : (volume : Measure XX).IsAddHaarMeasure := by exact Measure.pi.isAddHaarMeasure _
open Convolution ContinuousLinearMap in
lemma pos_ext {V} (v : LocallyIntegrable V) (H : ∀ u, ContDiff ℝ (⊤:ℕ∞) u → HasCompactSupport u → Pauli 17 u → 0 ≤ ∫ x, qq V u x) : PosV V := by
  intro u h P
  --> u : (Fin 34 → Space) → ℝ;  h : CS u;  P : Pauli 17 u  ⊢ 0 ≤ ∫ (x : XX), qq V u x
  let b (n:ℕ) : ContDiffBump (0:Space) := ⟨1/(n+1)/2,1/(n+1),by positivity,half_lt_self (by positivity)⟩
  obtain ⟨k,k0,k1,kd,ks,kp⟩ : ∃ k : ℕ → XX → ℝ, (∀ n x, 0 ≤ k n x) ∧ (∀ n, ∫ x, k n x = 1) ∧ (∀ n, ContDiff ℝ (⊤:ℕ∞) (k n)) ∧ (∀ n, support (k n) ⊆ Metric.ball 0 (1/(n+1))) ∧ ∀ n x (s : Equiv.Perm (Fin 34)), k n (x ∘ s) = k n x := by
    refine ⟨fun n x => ∏ i, (b n).normed volume (x i),fun n x => Finset.prod_nonneg fun _ _ => (b n).nonneg_normed _,fun n => ?_,fun n => contDiff_prod fun i _ => (b n).contDiff_normed.comp (by fun_prop),fun n x hx => ?_,fun n x s => Equiv.prod_comp s (fun i => (b n).normed volume (x i))⟩
    --> n : ℕ  ⊢ ∫ (x : XX), (fun n x => ∏ i, (b n).normed volume (x i)) n x = 1
    · rw [integral_fintype_prod_volume_eq_pow,(b n).integral_normed,one_pow]
    --> n : ℕ;  x : XX;  hx : x ∈ support ((fun n x => ∏ i, (b n).normed volume (x i)) n)
    --> ⊢ x ∈ Metric.ball 0 (1 / (↑n + 1))
    · rw [mem_ball_zero_iff,pi_norm_lt_iff (by positivity)]; intro i
      --> i : Fin 34  ⊢ ‖x i‖ < 1 / (↑n + 1)
      have : x i ∈ support ((b n).normed volume) := Finset.prod_ne_zero_iff.1 hx i (by simp)
      rwa [(b n).support_normed_eq,mem_ball_zero_iff] at this
  have ks1 (n) : support (k n) ⊆ Metric.closedBall 0 1 := (ks n).trans (Metric.ball_subset_closedBall.trans (Metric.closedBall_subset_closedBall (by rw [div_le_one (by positivity)]; /-> n : ℕ  ⊢ 1 ≤ ↑n + 1 -/ simp)))
  have kc (n) : HasCompactSupport (k n) := .of_support_subset_isCompact (isCompact_closedBall _ _) (ks1 n)
  have ki (n) : Integrable (k n) := (kd n).continuous.integrable_of_hasCompactSupport (kc n)
  let M (n) (f : XX → ℝ) : XX → ℝ := k n ⋆[lsmul ℝ ℝ,volume] f
  have Md (n f) (c : Continuous f) : ContDiff ℝ (⊤:ℕ∞) (M n f) := (kc n).contDiff_convolution_left _ (kd n) c.locallyIntegrable
  have key (f W : XX → ℝ) (c : Continuous f) (s : HasCompactSupport f) (w : LocallyIntegrable W) : Tendsto (fun n => ∫ x, W x*M n f x^2) atTop (𝓝 (∫ x, W x*f x^2)) := by
    obtain ⟨C,hC⟩ := c.bounded_above_of_compact_support s
    --> C : ℝ;  hC : ∀ (x : XX), ‖f x‖ ≤ C
    obtain ⟨K,cK,hK⟩ : ∃ K, IsCompact K ∧ ∀ n, support (M n f) ⊆ K := ⟨_,(isCompact_closedBall (0:XX) 1).add s,fun n => (support_convolution_subset _).trans (add_subset_add (ks1 n) (subset_tsupport f))⟩
    refine tendsto_integral_of_dominated_convergence (K.indicator fun x => ‖W x‖*C^2) (fun n => w.aestronglyMeasurable.mul ((Md n f c).continuous.pow 2).aestronglyMeasurable) (IntegrableOn.integrable_indicator ((w.integrableOn_isCompact cK).norm.mul_const _) cK.measurableSet) (fun n => ae_of_all _ fun x => ?_) (ae_of_all _ fun x => ?_)
    --> n : ℕ;  x : XX  ⊢ ‖W x * M n f x ^ 2‖ ≤ K.indicator (fun x => ‖W x‖ * C ^ 2) x
    · by_cases hx : x ∈ K
      --> hx : x ∈ K
      · rw [indicator_of_mem hx,norm_mul,norm_pow]; gcongr
        --> ⊢ ‖M n f x‖ ≤ C
        refine (norm_integral_le_of_norm_le ((ki n).mul_const C) (ae_of_all _ fun y => ?_)).trans (by rw [integral_mul_const,k1,one_mul])
        --> y : XX  ⊢ ‖((lsmul ℝ ℝ) (k n y)) (f (x - y))‖ ≤ k n y * C
        simp [abs_of_nonneg (k0 n y)]; /-> ⊢ k n y * |f (x - y)| ≤ k n y * C -/ exact mul_le_mul_of_nonneg_left (hC _) (k0 n y)
      --> hx : x ∉ K
      · simp [hx,notMem_support.1 (fun h => hx (hK n h))]
    --> x : XX  ⊢ Tendsto (fun n => W x * M n f x ^ 2) atTop (𝓝 (W x * f x ^ 2))
    · refine (Tendsto.pow ?_ 2).const_mul _
      --> ⊢ Tendsto (fun n => M n f x) atTop (𝓝 (f x))
      refine convolution_tendsto_right (.of_forall k0) (.of_forall k1) ?_ (.of_forall fun _ => c.aestronglyMeasurable) ((c.tendsto x).comp tendsto_snd) tendsto_const_nhds
      --> ⊢ Tendsto (fun n => support (k n)) atTop (𝓝 0).smallSets
      rw [Metric.nhds_basis_ball.smallSets.tendsto_right_iff]; intro e he
      --> e : ℝ;  he : 0 < e  ⊢ ∀ᶠ (x : ℕ) in atTop, support (k x) ∈ 𝒫 Metric.ball 0 e
      filter_upwards [(tendsto_one_div_add_atTop_nhds_zero_nat (𝕜 := ℝ)).eventually_le_const he] with n hn
      --> n : ℕ;  hn : 1 / (↑n + 1) ≤ e  ⊢ support (k n) ∈ 𝒫 Metric.ball 0 e
      exact (ks n).trans (Metric.ball_subset_ball hn)
  have D (n x e) : fderiv ℝ (M n u) x e = M n (fun x => fderiv ℝ u x e) x := by
    rw [(h.s.hasFDerivAt_convolution_right (lsmul ℝ ℝ) (ki n).locallyIntegrable h.d x).fderiv]
    --> ⊢ ((k n ⋆[precompR (Fin 34 → Space) (lsmul ℝ ℝ), volume] fderiv ℝ u) x) e = M n (fun x => (fderiv ℝ u x) e) x
    exact convolution_precompR_apply _ (ki n).locallyIntegrable (h.s.fderiv ℝ) h.cf _ _
  have cs (n) : CS (M n u) := ⟨(Md n u h.c).of_le (by simp),(kc n).convolution _ h.s⟩
  have sp (u) (h : CS u) : ∫ x, qq V u x = (∑ p : Fin 34 × Fin 3, ∫ x, (1/2)*fderiv ℝ u x (EE p.1 p.2)^2)+∫ x, V x*u x^2 := by
    have := h.cf
    --> this : Continuous (fderiv ℝ u)
    unfold qq
    --> ⊢ ∫ (x : XX), kin u x + V x * u x ^ 2 = …
    rw [integral_add (ci h) (h.iv v),← integral_finset_sum _ fun _ _ => ci h]
    --> ⊢ (∫ (a : XX), kin u a) + ∫ (a : XX), V a * u a ^ 2 = (∫ (a : XX), ∑ i, 1 / 2 * (fderiv ℝ u a) (EE i.1 i.2) ^ 2) + ∫ (x : XX), V x * u x ^ 2
    simp only [kin_eq,Fintype.sum_prod_type,one_div_mul_eq_div]
  refine ge_of_tendsto' (x := atTop) (f := fun n => ∫ x, qq V (M n u) x) ?_ fun n => H _ (Md n u h.c) (cs n).s ?_
  --> ⊢ Tendsto (fun n => ∫ (x : XX), qq V (M n u) x) atTop (𝓝 (∫ (x : XX), qq V u x))
  · simp only [sp _ (cs _),sp u h,D]
    --> ⊢ Tendsto (fun n => (∑ x, ∫ (x_1 : XX), 1 / 2 * M n (fun x_2 => (fderiv ℝ u x_2) (EE x.1 x.2)) x_1 ^ 2) + ∫ (x : XX), V x * M n u x ^ 2) atTop (𝓝 ((∑ p, ∫ (x : XX), 1 / 2 * (fderiv ℝ u x) (EE p.1 p.2) ^ 2) + ∫ (x : XX), V x * u x ^ 2))
    exact (tendsto_finset_sum _ fun p _ => key _ _ (h.cf.clm_apply continuous_const) (h.s.fderiv_apply ℝ _) (locallyIntegrable_const _)).add (key u V h.c h.s v)
  --> n : ℕ  ⊢ Pauli 17 (M n u)
  · intro i j a b x
    --> i j : Fin 34;  a : i ≠ j;  b : ↑i < 17 ↔ ↑j < 17;  x : Fin 34 → Space
    --> ⊢ M n u (x ∘ ⇑(Equiv.swap i j)) = -M n u x
    change ∫ y, k n y*u (_-y) = -∫ y, k n y*u (x-y)
    --> ⊢ ∫ (y : XX), k n y * u (x ∘ ⇑(Equiv.swap i j) - y) = -∫ (y : XX), k n y * u (x - y)
    rw [← int_prm (Equiv.swap i j),← integral_neg]
    --> ⊢ ∫ (x_1 : XX), k n (x_1 ∘ ⇑(Equiv.swap i j)) * u (x ∘ ⇑(Equiv.swap i j) - x_1 ∘ ⇑(Equiv.swap i j)) = ∫ (a : XX), -(k n a * u (x - a))
    congr 1; ext y; rw [kp,← mul_neg,← P i j a b]; /-> y : XX  ⊢ k n y * u (x ∘ ⇑(Equiv.swap i j) - y ∘ ⇑(Equiv.swap i j)) = k n y * u ((x - y) ∘ ⇑(Equiv.swap i j)) -/ rfl
section
variable {ι : Type} {t s s' f f0 f1 g g0 g1 : ι → ℝ}
def lz (t : ι → ℝ) := comap t (𝓝 0)
structure Ex (t s f f0 f1 : ι → ℝ) : Prop where
  a : f0 =O[lz t] s
  b : f1 =O[lz t] s
  c : (fun i => f i-f0 i-t i*f1 i) =o[lz t] fun i => t i*s i
lemma t_o : t =o[lz t] fun _ => (1:ℝ) := (isLittleO_one_iff ℝ).2 tendsto_comap
lemma ts_o : (fun i => t i*s i) =o[lz t] s := by simpa using t_o.mul_isBigO (isBigO_refl s (lz t))
lemma Ex.d (h : Ex t s f f0 f1) : (fun i => f i-f0 i) =O[lz t] fun i => t i*s i :=
  (h.c.isBigO.add ((isBigO_refl t _).mul h.b)).congr_left fun _ => by ring
lemma Ex.e (h : Ex t s f f0 f1) : f =O[lz t] s := ((h.d.trans ts_o.isBigO).add h.a).congr_left fun _ => by ring
lemma Ex.add (h : Ex t s f f0 f1) (k : Ex t s g g0 g1) : Ex t s (fun i => f i+g i) (fun i => f0 i+g0 i) (fun i => f1 i+g1 i) :=
  ⟨h.a.add k.a,h.b.add k.b,(h.c.add k.c).congr_left fun _ => by ring⟩
lemma Ex.mul (h : Ex t s f f0 f1) (k : Ex t s' g g0 g1) : Ex t (fun i => s i*s' i) (fun i => f i*g i) (fun i => f0 i*g0 i) (fun i => f1 i*g0 i+f0 i*g1 i) := by
  refine ⟨h.a.mul k.a,(h.b.mul k.a).add (h.a.mul k.b),?_⟩
  --> ⊢ (fun i => f i * g i - f0 i * g0 i - t i * (f1 i * g0 i + f0 i * g1 i)) =o[lz t] fun i => t i * (s i * s' i)
  have a := (h.c.mul_isBigO k.e).congr_right (g₂ := fun i => t i*(s i*s' i)) fun _ => by ring
  --> a : (fun x => (f x - f0 x - t x * f1 x) * g x) =o[lz t] fun i => t i * (s i * s' i)
  have b := (h.a.mul_isLittleO k.c).congr_right (g₂ := fun i => t i*(s i*s' i)) fun _ => by ring
  --> b : (fun x => f0 x * (g x - g0 x - t x * g1 x)) =o[lz t] fun i => t i * (s i * s' i)
  have c := (isBigO_refl t _).mul_isLittleO (h.b.mul_isLittleO (k.d.trans_isLittleO ts_o))
  --> c : (fun x => t x * (f1 x * (g x - g0 x))) =o[lz t] fun x => t x * (s x * s' x)
  exact ((a.add b).add c).congr_left fun _ => by ring
lemma Ex.mono (h : Ex t s f f0 f1) (k : ∀ i, |s i| ≤ s' i) : Ex t s' f f0 f1 := by
  have k : s =O[lz t] s' := isBigO_of_le _ fun i => (k i).trans (le_abs_self _)
  exact ⟨h.a.trans k,h.b.trans k,h.c.trans_isBigO ((isBigO_refl t _).mul k)⟩
lemma Ex.cg (h : Ex t s f f0 f1) (z : ∀ i, s i = s' i) (a : ∀ i, f i = g i) (b : ∀ i, f0 i = g0 i) (c : ∀ i, f1 i = g1 i) : Ex t s' g g0 g1 := by
  rwa [← funext a,← funext b,← funext c,← funext z]
lemma Ex.lin (a : f0 =O[lz t] s) (b : f1 =O[lz t] s) : Ex t s (fun i => f0 i+t i*f1 i) f0 f1 := ⟨a,b,by simp⟩
lemma Ex.sum {α} (S : Finset α) {f f0 f1 : α → ι → ℝ} (h : ∀ a, Ex t s (f a) (f0 a) (f1 a)) : Ex t s (fun i => ∑ a ∈ S, f a i) (fun i => ∑ a ∈ S, f0 a i) (fun i => ∑ a ∈ S, f1 a i) := by
  classical
  induction S using Finset.induction_on with
  --> ⊢ Ex t s (fun i => ∑ a ∈ ∅, f a i) (fun i => ∑ a ∈ ∅, f0 a i) fun i => ∑ a ∈ ∅, f1 a i
  | empty => exact ⟨isBigO_zero _ _,isBigO_zero _ _,by simp⟩
  --> a : α;  n : a ∉ S
  --> k : Ex t s (fun i => ∑ a ∈ S, f a i) (fun i => ∑ a ∈ S, f0 a i) fun i => ∑ a ∈ S, f1 a i
  --> ⊢ Ex t s (fun i => ∑ a ∈ insert a S, f a i) (fun i => ∑ a ∈ insert a S, f0 a i) fun i => ∑ a ∈ insert a S, f1 a i
  | insert a S n k => simpa only [Finset.sum_insert n] using (h a).add k
lemma Ex.comp {E} [NormedAddCommGroup E] [NormedSpace ℝ E] {H : E → ℝ} {D} (h : HasFDerivAt (𝕜 := ℝ) H D 0) {b : ι → E} (hb : b =O[lz t] fun _ => (1:ℝ)) :
    Ex t (fun _ => 1) (fun i => H (t i•b i)) (fun _ => H 0) (fun i => D (b i)) := by
  have a : (fun i => t i•b i) =O[lz t] fun i => t i*1 := (isBigO_refl t _).smul hb
  refine ⟨isBigO_const_one _ _ _,(D.isBigO_comp _ _).trans hb,?_⟩
  --> ⊢ (fun i => H (t i • b i) - H 0 - t i * D (b i)) =o[lz t] fun i => t i * 1
  have := h.isLittleO.comp_tendsto ((isLittleO_one_iff ℝ).1 (a.trans_isLittleO ts_o))
  --> this : ((fun x' => H x' - H 0 - D (x' - 0)) ∘ fun i => t i • b i) =o[lz t] ((fun x' => x' - 0) ∘ fun i => t i • b i)
  simp only [comp_def,sub_zero,map_smul,smul_eq_mul] at this
  --> this : (fun x => H (t x • b x) - H 0 - t x * D (b x)) =o[lz t] fun i => t i • b i
  exact this.trans_isBigO a
lemma bO {E} [NormedAddCommGroup E] {b : ι → E} (C:ℝ) (h : ∀ i, ‖b i‖ ≤ C) : b =O[lz t] fun _ => (1:ℝ) := isBigO_of_le' (c := C) _ (by simpa)
end
lemma Ctl.add {U W} (a : Ctl U) (b : Ctl W) : Ctl fun x => U x+W x := by
  obtain ⟨A,a⟩ := a; obtain ⟨B,b⟩ := b
  --> A : ℝ
  --> a : ∀ (u : XX → ℝ), CS u → Integrable (fun x => U x * u x ^ 2) volume ∧ ∫ (x : XX), U x * u x ^ 2 ≤ A * NN u
  --> B : ℝ
  --> b : ∀ (u : XX → ℝ), CS u → Integrable (fun x => W x * u x ^ 2) volume ∧ ∫ (x : XX), W x * u x ^ 2 ≤ B * NN u
  refine ⟨A+B,fun u h => ?_⟩
  --> u : XX → ℝ;  h : CS u
  --> ⊢ Integrable (fun x => (fun x => U x + W x) x * u x ^ 2) volume ∧ ∫ (x : XX), (fun x => U x + W x) x * u x ^ 2 ≤ (A + B) * NN u
  simp only [add_mul]
  --> ⊢ Integrable (fun x => U x * u x ^ 2 + W x * u x ^ 2) volume ∧ ∫ (x : XX), U x * u x ^ 2 + W x * u x ^ 2 ≤ A * NN u + B * NN u
  exact ⟨(a u h).1.add (b u h).1,by rw [integral_add (a u h).1 (b u h).1]; /-> ⊢ ∫ (a : XX), U a * u a ^ 2 ∂volume + ∫ (a : XX), W a * u a ^ 2 ∂volume ≤ A * NN u + B * NN u -/ exact add_le_add (a u h).2 (b u h).2⟩
structure PV (F : XX → XX) (V V1 : XX → ℝ) : Prop where
  a : LocallyIntegrable V
  b : LocallyIntegrable V1
  c : ∃ U, Ctl U ∧ (∀ x, 0 ≤ U x) ∧ ∀ (ι : Type) (t : ι → ℝ) (x : ι → XX), Ex t (fun i => U (x i)) (fun i => V (x i+t i•F (x i))) (fun i => V (x i)) (fun i => V1 (x i))
lemma PV.const (F) (c:ℝ) : PV F (fun _ => c) (fun _ => 0) :=
  ⟨locallyIntegrable_const _,locallyIntegrable_const _,fun _ => 1,⟨1,fun u h => ⟨ci h,by
    --> ⊢ ∫ (x : XX), (fun x => 1) x * u x ^ 2 ≤ 1 * NN u
    rw [one_mul]; exact integral_mono (ci h) (ci h) fun x => by simp [kin_nn]⟩⟩,by simp,fun _ _ _ => ⟨isBigO_const_one _ _ _,isBigO_zero _ _,by simp⟩⟩
lemma PV.add {F V V1 W W1} (h : PV F V V1) (k : PV F W W1) : PV F (fun x => V x+W x) (fun x => V1 x+W1 x) := by
  obtain ⟨U,a,b,c⟩ := h.c; obtain ⟨U',a',b',c'⟩ := k.c
  --> U : XX → ℝ;  a : Ctl U;  b : ∀ (x : XX), 0 ≤ U x
  --> c : ∀ (ι : Type) (t : ι → ℝ) (x : ι → XX), Ex t (fun i => U (x i)) (fun i => V (x i + t i • F (x i))) (fun i => V (x i)) fun i => V1 (x i)
  --> U' : XX → ℝ;  a' : Ctl U';  b' : ∀ (x : XX), 0 ≤ U' x
  --> c' : ∀ (ι : Type) (t : ι → ℝ) (x : ι → XX), Ex t (fun i => U' (x i)) (fun i => W (x i + t i • F (x i))) (fun i => W (x i)) fun i => W1 (x i)
  exact ⟨h.a.add k.a,h.b.add k.b,_,a.add a',fun x => add_nonneg (b x) (b' x),fun ι t x => ((c ι t x).mono fun i => by simp [abs_of_nonneg,b,b']).add ((c' ι t x).mono fun i => by simp [abs_of_nonneg,b,b'])⟩
lemma PV.mul {F V V1} (h : PV F V V1) (z:ℝ) : PV F (fun x => z*V x) (fun x => z*V1 x) := by
  obtain ⟨U,a,b,c⟩ := h.c
  --> U : XX → ℝ;  a : Ctl U;  b : ∀ (x : XX), 0 ≤ U x
  --> c : ∀ (ι : Type) (t : ι → ℝ) (x : ι → XX), Ex t (fun i => U (x i)) (fun i => V (x i + t i • F (x i))) (fun i => V (x i)) fun i => V1 (x i)
  exact ⟨h.a.smul z,h.b.smul z,U,a,b,fun ι t x => ⟨(c ι t x).a.const_mul_left z,(c ι t x).b.const_mul_left z,((c ι t x).c.const_mul_left z).congr_left fun _ => by ring⟩⟩
lemma PV.sum {α F} (S : Finset α) {V V1 : α → XX → ℝ} (h : ∀ a ∈ S, PV F (V a) (V1 a)) : PV F (fun x => ∑ a ∈ S, V a x) (fun x => ∑ a ∈ S, V1 a x) := by
  classical
  induction S using Finset.induction_on with
  --> h : ∀ a ∈ ∅, PV F (V a) (V1 a)  ⊢ PV F (fun x => ∑ a ∈ ∅, V a x) fun x => ∑ a ∈ ∅, V1 a x
  | empty => exact PV.const F 0
  --> a : α;  n : a ∉ S
  --> k : (∀ a ∈ S, PV F (V a) (V1 a)) → PV F (fun x => ∑ a ∈ S, V a x) fun x => ∑ a ∈ S, V1 a x
  --> h : ∀ a_1 ∈ insert a S, PV F (V a_1) (V1 a_1)
  --> ⊢ PV F (fun x => ∑ a ∈ insert a S, V a x) fun x => ∑ a ∈ insert a S, V1 a x
  | insert a S n k => simpa only [Finset.sum_insert n] using (h a (by simp)).add (k fun b hb => h b (by simp [hb]))
lemma PV.coul {F : XX → XX} {d e : XX → Space} (cd : Continuous d) (ce : Continuous e) (c : Ctl fun x => 1/‖d x‖) (K:NNReal) (hK : ∀ x, ‖e x‖ ≤ K*‖d x‖)
    (h : ∀ x (t:ℝ), d (x+t•F x) = d x+t•e x) : PV F (fun x => 1/‖d x‖) (fun x => -(⟪d x,e x⟫/‖d x‖^3)) := by
  let k x := ⟪d x,e x⟫/‖d x‖^2
  have kb (x) : ‖k x‖ ≤ K := by
    simp only [k,norm_div,norm_pow,norm_norm]
    --> ⊢ ‖⟪d x, e x⟫‖ / ‖d x‖ ^ 2 ≤ ↑K
    refine div_le_of_le_mul₀ (by positivity) K.2 ((norm_inner_le_norm _ _).trans ?_)
    --> ⊢ ‖d x‖ * ‖e x‖ ≤ ↑K * ‖d x‖ ^ 2
    nlinarith [hK x,norm_nonneg (d x)]
  refine ⟨c.loc,(c.loc.smul (K:ℝ)).mono (Measurable.aestronglyMeasurable (by fun_prop)) (ae_of_all _ fun x => ?_),_,c,fun _ => by positivity,fun ι t x => ?_⟩
  --> x : XX  ⊢ ‖-(⟪d x, e x⟫ / ‖d x‖ ^ 3)‖ ≤ ‖(↑K • fun x => 1 / ‖d x‖) x‖
  · rw [norm_neg,show ⟪d x,e x⟫/‖d x‖^3 = k x*(1/‖d x‖) by simp only [k]; /-> ⊢ ⟪d x, e x⟫ / ‖d x‖ ^ 3 = ⟪d x, e x⟫ / ‖d x‖ ^ 2 * (1 / ‖d x‖) -/ ring]
    --> ⊢ ‖k x * (1 / ‖d x‖)‖ ≤ ‖(↑K • fun x => 1 / ‖d x‖) x‖
    simp only [Pi.smul_apply,smul_eq_mul,norm_mul]; gcongr; /-> ⊢ ‖k x‖ ≤ ‖↑K‖ -/ simpa using kb x
  --> ι : Type;  t : ι → ℝ;  x : ι → XX
  --> ⊢ Ex t (fun i => 1 / ‖d (x i)‖) (fun i => 1 / ‖d (x i + t i • F (x i))‖) (fun i => 1 / ‖d (x i)‖) fun i => -(⟪d (x i), e (x i)⟫ / ‖d (x i)‖ ^ 3)
  have k1 := (bO (t := t) K fun i => kb (x i)).const_mul_left 2
  --> k1 : (fun x_1 => 2 * k (x x_1)) =O[lz t] fun x => 1
  have m1 : (fun i => (‖e (x i)‖/‖d (x i)‖)^2) =O[lz t] fun _ => (1:ℝ) := bO (K^2) fun i => by
    --> i : ι  ⊢ ‖(‖e (x i)‖ / ‖d (x i)‖) ^ 2‖ ≤ ↑K ^ 2
    simp only [norm_div,norm_pow,norm_norm]; gcongr; /-> ⊢ ‖e (x i)‖ / ‖d (x i)‖ ≤ ↑K -/ exact div_le_of_le_mul₀ (by positivity) K.2 (hK _)
  --> m1 : (fun i => (‖e (x i)‖ / ‖d (x i)‖) ^ 2) =O[lz t] fun x => 1
  have m2 := ts_o.trans_isBigO m1
  --> m2 : (fun i => t i * (‖e (x i)‖ / ‖d (x i)‖) ^ 2) =o[lz t] fun x => 1
  have D : HasDerivAt (fun y:ℝ => (√(1+y))⁻¹) (-1/2) 0 := ((((hasDerivAt_id' (0:ℝ)).const_add 1).sqrt (by simp)).inv (by simp)).congr_deriv (by norm_num)
  have E := Ex.comp D.hasFDerivAt (k1.add m2.isBigO)
  --> E : Ex t (fun x => 1) (fun i => (√(1 + t i • (2 * k (x i) + t i * (‖e (x i)‖ / ‖d (x i)‖) ^ 2)))⁻¹) (fun x => (√(1 + 0))⁻¹) fun i => (ContinuousLinearMap.toSpanSingleton ℝ (-1 / 2)) (2 * k (x i) + t i * (‖e (x i)‖ / ‖d (x i)‖) ^ 2)
  have E2 : Ex t (fun _ => 1) (fun i => (√(1+t i*(2*k (x i)+t i*(‖e (x i)‖/‖d (x i)‖)^2)))⁻¹) (fun _ => 1) (fun i => -k (x i)) :=
    ⟨isBigO_refl _ _,(bO K fun i => kb (x i)).neg_left,(E.c.add (((isBigO_refl t _).mul_isLittleO m2).const_mul_left (-1/2))).congr_left fun i => by simp; /-> i : ι  ⊢ (√(1 + t i * (2 * k (x i) + t i * (‖e (x i)‖ / ‖d (x i)‖) ^ 2)))⁻¹ - 1 - t i * ((2 * k (x i) + t i * (‖e (x i)‖ / ‖d (x i)‖) ^ 2) * (-1 / 2)) + -1 / 2 * (t i * (t i * (‖e (x i)‖ / ‖d (x i)‖) ^ 2)) = (√(1 + t i * (2 * k (x i) + t i * (‖e (x i)‖ / ‖d (x i)‖) ^ 2)))⁻¹ - 1 + t i * k (x i) -/ ring⟩
  --> E2 : Ex t (fun x => 1) (fun i => (√(1 + t i * (2 * k (x i) + t i * (‖e (x i)‖ / ‖d (x i)‖) ^ 2)))⁻¹) (fun x => 1) fun i => -k (x i)
  refine (E2.mul (Ex.lin (isBigO_refl (fun i => 1/‖d (x i)‖) _) (isBigO_zero _ _))).cg (by simp) (fun i => ?_) (by simp) (fun i => by simp only [k]; /-> i : ι  ⊢ -(⟪d (x i), e (x i)⟫ / ‖d (x i)‖ ^ 2) * (1 / ‖d (x i)‖) + 1 * 0 = -(⟪d (x i), e (x i)⟫ / ‖d (x i)‖ ^ 3) -/ ring)
  --> i : ι
  --> ⊢ (√(1 + t i * (2 * k (x i) + t i * (‖e (x i)‖ / ‖d (x i)‖) ^ 2)))⁻¹ * (1 / ‖d (x i)‖ + t i * 0) = 1 / ‖d (x i + t i • F (x i))‖
  rw [h]
  --> ⊢ … = 1 / ‖d (x i) + t i • e (x i)‖
  by_cases z : d (x i) = 0
  --> z : d (x i) = 0
  · have : e (x i) = 0 := by simpa [z] using hK (x i)
    simp [z,this]
  --> z : ¬d (x i) = 0
  have z' : ‖d (x i)‖ ≠ 0 := by simpa
  rw [show 1+t i*(2*k (x i)+t i*(‖e (x i)‖/‖d (x i)‖)^2) = (‖d (x i)+t i•e (x i)‖/‖d (x i)‖)^2 by
    simp only [div_pow,norm_add_sq_real,k,real_inner_smul_right,norm_smul,mul_pow,Real.norm_eq_abs,sq_abs]; field_simp; ring,Real.sqrt_sq (by positivity)]
  --> ⊢ (‖d (x i) + t i • e (x i)‖ / ‖d (x i)‖)⁻¹ * (1 / ‖d (x i)‖ + t i * 0) = 1 / ‖d (x i) + t i • e (x i)‖
  simp; /-> ⊢ ‖d (x i)‖ / ‖d (x i) + t i • e (x i)‖ * ‖d (x i)‖⁻¹ = ‖d (x i) + t i • e (x i)‖⁻¹ -/ field_simp
def BB : Module.Basis (Σ _ : Fin 34, Fin 3) ℝ XX := Pi.basis fun _ => (EuclideanSpace.basisFun (Fin 3) ℝ).toBasis
lemma BB_ap (p) : BB p = EE p.1 p.2 := by simp [BB,EE,ee]
def trc (A : XX →L[ℝ] XX) := ∑ i, ∑ k, A (EE i k) i k
lemma det_der : ∃ D : (XX →L[ℝ] XX) →L[ℝ] ℝ, HasFDerivAt (fun A : XX →L[ℝ] XX => (1+A).det) D 0 ∧ ∀ A, D A = trc A := by
  have gen {n:Type} [Fintype n] [DecidableEq n] (b : Module.Basis n ℝ XX) : ∃ D : (XX →L[ℝ] XX) →L[ℝ] ℝ, HasFDerivAt (fun A : XX →L[ℝ] XX => (1+A).det) D 0 ∧ ∀ A, D A = ∑ i, b.repr (A (b i)) i := by
    have d : ContDiff ℝ 1 (fun A : XX →L[ℝ] XX => (1+A).det) := by
      simp only [ContinuousLinearMap.det,← LinearMap.det_toMatrix b,Matrix.det_apply',LinearMap.toMatrix_apply]
      --> ⊢ ContDiff ℝ 1 fun A => ∑ x, ↑↑(Equiv.Perm.sign x) * ∏ x_1, (b.repr (↑(1 + A) (b x_1))) (x x_1)
      refine ContDiff.sum fun s _ => contDiff_const.mul (contDiff_prod fun i _ => ?_)
      --> s : Equiv.Perm n;  x✝¹ : s ∈ Finset.univ;  i : n;  x✝ : i ∈ Finset.univ
      --> ⊢ ContDiff ℝ 1 fun x => (b.repr (↑(1 + x) (b i))) (s i)
      exact (b.coord (s i)).toContinuousLinearMap.contDiff.comp (f := fun A : XX →L[ℝ] XX => (1+A) (b i)) ((contDiff_const.add contDiff_id).clm_apply contDiff_const)
    have d := (d.differentiable one_ne_zero 0).hasFDerivAt
    --> d : HasFDerivAt (fun A => (1 + A).det) (fderiv ℝ (fun A => (1 + A).det) 0) 0
    refine ⟨_,d,fun A => ?_⟩
    --> A : XX →L[ℝ] XX  ⊢ (fderiv ℝ (fun A => (1 + A).det) 0) A = ∑ i, (b.repr (A (b i))) i
    have a := d.hasLineDerivAt A
    --> a : HasLineDerivAt ℝ (fun A => (1 + A).det) ((fderiv ℝ (fun A => (1 + A).det) 0) A) 0 A
    let M := LinearMap.toMatrix b b A
    obtain ⟨p,hp⟩ : ∃ p : Polynomial ℝ, ∀ r:ℝ, (1+r•M).det = 1+M.trace*r+p.eval r*r^2 := ⟨_,fun r => Matrix.det_one_add_smul r M⟩
    have e (r:ℝ) : (1+(0+r•A)).det = 1+M.trace*r+p.eval r*r^2 := by
      rw [← hp,ContinuousLinearMap.det,← LinearMap.det_toMatrix b]; congr 1; /-> ⊢ (LinearMap.toMatrix b b) ↑(1 + (0 + r • A)) = 1 + r • M -/ simp [M]
    simp only [HasLineDerivAt,e] at a
    --> a : HasDerivAt (fun t => 1 + M.trace * t + Polynomial.eval t p * t ^ 2) ((fderiv ℝ (fun A => (1 + A).det) 0) A) 0
    have := a.unique ((((hasDerivAt_id' (0:ℝ)).const_mul M.trace).const_add 1).add ((p.hasDerivAt 0).mul (hasDerivAt_pow 2 0)))
    --> this : (fderiv ℝ (fun A => (1 + A).det) 0) A = M.trace * 1 + (Polynomial.eval 0 (Polynomial.derivative p) * 0 ^ 2 + Polynomial.eval 0 p * (↑2 * 0 ^ (2 - 1)))
    simpa [Matrix.trace,M,LinearMap.toMatrix_apply] using this
  obtain ⟨D,a,b⟩ := gen BB
  --> D : (XX →L[ℝ] XX) →L[ℝ] ℝ;  a : HasFDerivAt (fun A => (1 + A).det) D 0
  --> b : ∀ (A : XX →L[ℝ] XX), D A = ∑ i, (BB.repr (A (BB i))) i
  refine ⟨D,a,fun A => ?_⟩
  --> A : XX →L[ℝ] XX
  rw [b,Fintype.sum_sigma]; simp only [BB_ap]; /-> ⊢ ∑ x, ∑ x_1, (BB.repr (A (EE x x_1))) ⟨x, x_1⟩ = trc A -/ simp [trc,BB]
structure Jet (A : XX → XX →L[ℝ] XX) (m : XX → ℝ) where
  t : ℝ
  x : XX
  u : ℝ
  v : XX →L[ℝ] ℝ
  G : XX →L[ℝ] ℝ
  r : G-v = t•(m x•v+u•fderiv ℝ m x-G.comp (A x))
def kk (v : XX →L[ℝ] ℝ) := ∑ i, ∑ k, v (EE i k)^2/2
def DD (F : XX → XX) (m V V1 : XX → ℝ) (x : XX) (u:ℝ) (v : XX →L[ℝ] ℝ) :=
  (∑ i, ∑ k, v (EE i k)*(u*fderiv ℝ m x (EE i k)-v (fderiv ℝ F x (EE i k))))+V1 x*u^2+(2*m x+trc (fderiv ℝ F x))*(kk v+V x*u^2)
lemma jet_ex {F V V1} {m : XX → ℝ} (p : PV F V V1) {K:NNReal} (L : LipschitzWith K F) {C C':ℝ} (b : ∀ x, ‖m x‖ ≤ C) (b' : ∀ x, ‖fderiv ℝ m x‖ ≤ C') :
    ∃ U, Ctl U ∧ (∀ x, 0 ≤ U x) ∧ Ex (ι := Jet (fderiv ℝ F) m) Jet.t (fun j => kk j.v+j.u^2+U j.x*j.u^2)
      (fun j => |(1+j.t•fderiv ℝ F j.x).det| *(kk j.G+V (j.x+j.t•F j.x)*(j.u+j.t*(m j.x*j.u))^2)) (fun j => kk j.v+V j.x*j.u^2) (fun j => DD F m V V1 j.x j.u j.v) := by
  obtain ⟨U,cU,U0,eV⟩ := p.c
  --> U : XX → ℝ;  cU : Ctl U;  U0 : ∀ (x : XX), 0 ≤ U x
  --> eV : ∀ (ι : Type) (t : ι → ℝ) (x : ι → XX), Ex t (fun i => U (x i)) (fun i => V (x i + t i • F (x i))) (fun i => V (x i)) fun i => V1 (x i)
  refine ⟨U,cU,U0,?_⟩
  --> ⊢ Ex Jet.t (fun j => kk j.v + j.u ^ 2 + U j.x * j.u ^ 2) (fun j => |(1 + j.t • fderiv ℝ F j.x).det| * (kk j.G + V (j.x + j.t • F j.x) * (j.u + j.t * (m j.x * j.u)) ^ 2)) (fun j => kk j.v + V j.x * j.u ^ 2) fun j => DD F m V V1 j.x j.u j.v
  let J := Jet (fderiv ℝ F) m
  let l := lz (ι := J) Jet.t
  have k0 (v) : 0 ≤ kk v := by unfold kk; /-> ⊢ 0 ≤ ∑ i, ∑ k, v (EE i k) ^ 2 / 2 -/ positivity
  let s (j:J) := √(kk j.v+j.u^2)
  have ss (j) : s j*s j = kk j.v+j.u^2 := Real.mul_self_sqrt (add_nonneg (k0 _) (sq_nonneg _))
  have oA : (fun j:J => fderiv ℝ F j.x) =O[l] fun _ => (1:ℝ) := bO K fun j => norm_fderiv_le_of_lipschitz ℝ L
  --> oA : (fun j => fderiv ℝ F j.x) =O[l] fun x => 1
  have om : (fun j:J => m j.x) =O[l] fun _ => (1:ℝ) := bO C fun j => b _
  --> om : (fun j => m j.x) =O[l] fun x => 1
  have ou : (fun j:J => j.u) =O[l] s := isBigO_of_le _ fun j => (Real.abs_le_sqrt (by linarith [k0 j.v])).trans (le_abs_self (s j))
  have ov : (fun j:J => j.v) =O[l] s := by
    obtain ⟨c,_,hc⟩ := BB.exists_opNorm_le (F := ℝ)
    --> c : ℝ;  left✝ : c > 0
    --> hc : ∀ {u : XX →L[ℝ] ℝ} {M : ℝ}, 0 ≤ M → (∀ (i : (_ : Fin 34) × Fin 3), ‖u (BB i)‖ ≤ M) → ‖u‖ ≤ c * M
    refine isBigO_of_le' (c := c*2) _ fun j => ?_
    --> j : J  ⊢ ‖j.v‖ ≤ c * 2 * ‖s j‖
    rw [mul_assoc]; refine hc (by positivity) fun p => ?_
    --> p : (_ : Fin 34) × Fin 3  ⊢ ‖j.v (BB p)‖ ≤ 2 * ‖s j‖
    have : j.v (BB p)^2/2 ≤ kk j.v := by
      refine (Finset.single_le_sum (f := fun p => j.v (BB p)^2/2) (fun _ _ => by positivity) (Finset.mem_univ p)).trans ?_
      --> ⊢ ∑ x, j.v (BB x) ^ 2 / 2 ≤ kk j.v
      simp only [Fintype.sum_sigma,BB_ap,kk,le_refl]
    refine abs_le_of_sq_le_sq ?_ (by positivity)
    --> ⊢ j.v (BB p) ^ 2 ≤ (2 * ‖s j‖) ^ 2
    simp only [mul_pow,Real.norm_eq_abs,sq_abs]; /-> ⊢ j.v (BB p) ^ 2 ≤ 2 ^ 2 * s j ^ 2 -/ linarith [ss j,k0 j.v,sq_nonneg j.u]
  have oc {G : J → XX →L[ℝ] ℝ} : (fun j => (G j).comp (fderiv ℝ F j.x)) =O[l] G := isBigO_of_le' (c := K) _ fun j =>
    (ContinuousLinearMap.opNorm_comp_le _ _).trans (by rw [mul_comm]; gcongr; /-> G : J → XX →L[ℝ] ℝ;  j : J  ⊢ ‖fderiv ℝ F j.x‖ ≤ ↑K -/ exact norm_fderiv_le_of_lipschitz ℝ L)
  have o1 : (fun j:J => m j.x•j.v+j.u•fderiv ℝ m j.x) =O[l] s := ((om.smul ov).congr_right (by simp)).add ((ou.smul (bO C' fun j:J => b' j.x)).congr_right (by simp))
  have oG : (fun j:J => j.G) =O[l] s := by
    have : (fun j:J => j.t•j.G.comp (fderiv ℝ F j.x)) =o[l] fun j => j.G := (t_o.smul_isBigO (oc (G := fun j => j.G))).congr_right (by simp)
    refine this.right_isBigO_add.trans ((ov.add ((t_o.isBigO.smul o1).congr_right (by simp))).congr_left fun j => ?_)
    --> j : J  ⊢ j.v + j.t • (m j.x • j.v + j.u • fderiv ℝ m j.x) = j.t • j.G ∘SL fderiv ℝ F j.x + j.G
    ext1 e; have := congrArg (· e) j.r; simp at this ⊢; /-> e : XX;  this : j.G e - j.v e = j.t * (m j.x * j.v e + j.u * (fderiv ℝ m j.x) e - j.G ((fderiv ℝ F j.x) e))  ⊢ j.v e + (j.t * (m j.x * j.v e) + j.t * (j.u * (fderiv ℝ m j.x) e)) = j.t * j.G ((fderiv ℝ F j.x) e) + j.G e -/ linarith
  have od : (fun j:J => j.G-j.v) =o[l] s := (((t_o.smul_isBigO (o1.sub (oc.trans oG))).congr_right (by simp))).congr_left fun j => j.r.symm
  have ap {G : J → XX →L[ℝ] ℝ} (e) : (fun j => G j e) =O[l] G := (ContinuousLinearMap.apply ℝ ℝ e).isBigO_comp _ _
  have eG (e) : Ex (ι := J) Jet.t s (fun j => j.G e) (fun j => j.v e) (fun j => m j.x*j.v e+j.u*fderiv ℝ m j.x e-j.v (fderiv ℝ F j.x e)) := by
    refine ⟨(ap e).trans ov,(ap e).trans (o1.sub (oc.trans ov)),((isBigO_refl Jet.t l).mul_isLittleO (((ap e).trans oc).trans_isLittleO od)).neg_left.congr_left fun j => ?_⟩
    --> j : Jet (fderiv ℝ F) m
    --> ⊢ -(j.t * ((j.G - j.v) ∘SL fderiv ℝ F j.x) e) = j.G e - j.v e - j.t * (… - j.v ((fderiv ℝ F j.x) e))
    have := congrArg (· e) j.r; simp at this ⊢; /-> this : j.G e - j.v e = j.t * (m j.x * j.v e + j.u * (fderiv ℝ m j.x) e - j.G ((fderiv ℝ F j.x) e))  ⊢ -(j.t * (j.G ((fderiv ℝ F j.x) e) - j.v ((fderiv ℝ F j.x) e))) = … -/ linarith
  have half := Ex.lin (isBigO_const_one ℝ (1/2:ℝ) l) (isBigO_zero _ _)
  --> half : Ex Jet.t (fun _x => 1) (fun i => 1 / 2 + i.t * 0) (fun _x => 1 / 2) fun _x => 0
  have eK := (Ex.sum Finset.univ fun i => Ex.sum Finset.univ fun k => ((eG (EE i k)).mul (eG (EE i k))).mul half).cg
    (s' := fun j => kk j.v+j.u^2) (g := fun j => kk j.G) (g0 := fun j => kk j.v)
    (g1 := fun j => (∑ i, ∑ k, j.v (EE i k)*(j.u*fderiv ℝ m j.x (EE i k)-j.v (fderiv ℝ F j.x (EE i k))))+2*m j.x*kk j.v) (by simp [ss])
    (fun j => Finset.sum_congr rfl fun _ _ => Finset.sum_congr rfl fun _ _ => by ring)
    (fun j => Finset.sum_congr rfl fun _ _ => Finset.sum_congr rfl fun _ _ => by ring)
    (fun j => by simp only [kk,Finset.mul_sum,← Finset.sum_add_distrib]; /-> j : J  ⊢ (long) -/ exact Finset.sum_congr rfl fun _ _ => Finset.sum_congr rfl fun _ _ => by ring)
  --> eK : Ex Jet.t (fun j => kk j.v + j.u ^ 2) (fun j => kk j.G) (fun j => kk j.v) fun j => ∑ i, ∑ k, j.v (EE i k) * (j.u * (fderiv ℝ m j.x) (EE i k) - j.v ((fderiv ℝ F j.x) (EE i k))) + 2 * m j.x * kk j.v
  have eu := Ex.lin (isBigO_refl (fun j:J => j.u) l) ((om.mul (isBigO_refl (fun j:J => j.u) l)).congr_right (by simp))
  --> eu : Ex Jet.t (fun j => j.u) (fun i => i.u + i.t * (m i.x * i.u)) (fun j => j.u) fun x => m x.x * x.u
  obtain ⟨D,d,hD⟩ := det_der
  --> D : (XX →L[ℝ] XX) →L[ℝ] ℝ;  d : HasFDerivAt (fun A => (1 + A).det) D 0
  --> hD : ∀ (A : XX →L[ℝ] XX), D A = trc A
  have d1 : (1+0 : XX →L[ℝ] XX).det = 1 := by simp [ContinuousLinearMap.det]
  have eJ := Ex.comp (d.abs_of_pos (by rw [d1]; simp)) oA
  --> eJ : Ex Jet.t (fun x => 1) (fun i => |(1 + i.t • fderiv ℝ F i.x).det|) (fun x => |(1 + 0).det|) fun i => D (fderiv ℝ F i.x)
  simp only [d1,hD] at eJ
  --> eJ : Ex Jet.t (fun x => 1) (fun i => |(1 + i.t • fderiv ℝ F i.x).det|) (fun x => |1|) fun i => trc (fderiv ℝ F i.x)
  refine (eJ.mul ((eK.mono (s' := fun j => kk j.v+j.u^2+U j.x*j.u^2) fun j => ?_).add (((eV J Jet.t Jet.x).mul (eu.mul eu)).mono fun j => ?_))).cg (by simp) (fun _ => by ring) (fun _ => by ring) (fun _ => by unfold DD; /-> x✝ : J  ⊢ (long) -/ ring)
  --> j : J  ⊢ |kk j.v + j.u ^ 2| ≤ kk j.v + j.u ^ 2 + U j.x * j.u ^ 2
  all_goals rw [abs_le]; constructor <;> linarith [k0 j.v,sq_nonneg j.u,mul_nonneg (U0 j.x) (sq_nonneg j.u)]
lemma diffeo {F : XX → XX} (d : ContDiff ℝ 1 F) {K:NNReal} (L : LipschitzWith K F) {t:ℝ} (h : ‖t‖*K < 1) :
    ∃ H : XX ≃ₜ XX, (∀ x, H x = x+t•F x) ∧ ContDiff ℝ 1 H.symm ∧ ∀ x, HasFDerivAt H (1+t•fderiv ℝ F x) x := by
  have a : ApproximatesLinearOn (fun x => x+t•F x) (ContinuousLinearEquiv.refl ℝ XX : XX →L[ℝ] XX) univ (‖t‖₊*K) := by
    intro x _ y _
    --> x : XX;  a✝¹ : x ∈ univ;  y : XX;  a✝ : y ∈ univ
    --> ⊢ ‖(fun x => x + t • F x) x - (fun x => x + t • F x) y - ↑(ContinuousLinearEquiv.refl ℝ XX) (x - y)‖ ≤ ↑(‖t‖₊ * K) * ‖x - y‖
    rw [show x+t•F x-(y+t•F y)-(ContinuousLinearEquiv.refl ℝ XX : XX →L[ℝ] XX) (x-y) = t•(F x-F y) by simp; module,norm_smul]
    --> ⊢ ‖t‖ * ‖F x - F y‖ ≤ ↑(‖t‖₊ * K) * ‖x - y‖
    push_cast; rw [mul_assoc]; gcongr; /-> ⊢ ‖F x - F y‖ ≤ ↑K * ‖x - y‖ -/ exact L.norm_sub_le _ _
  let H := a.toHomeomorph _ (.inr (by simp; /-> ⊢ ‖t‖₊ * K < 1 -/ exact h))
  have D (x) : HasFDerivAt H (1+t•fderiv ℝ F x) x := (hasFDerivAt_id x).add ((d.differentiable one_ne_zero x).hasFDerivAt.const_smul t)
  have n (x) : ‖-(t•fderiv ℝ F x)‖ < 1 := by
    rw [norm_neg,norm_smul]; refine lt_of_le_of_lt ?_ h; gcongr; /-> ⊢ ‖fderiv ℝ F x‖ ≤ ↑K -/ exact norm_fderiv_le_of_lipschitz ℝ L
  refine ⟨H,fun _ => rfl,H.contDiff_symm (f₀' := fun x => .ofUnit (Units.oneSub _ (n x))) (fun x => (D x).congr_fderiv ?_) (contDiff_id.add (d.const_smul t)),D⟩
  --> x : XX
  --> ⊢ 1 + t • fderiv ℝ F x = ↑(ContinuousLinearEquiv.ofUnit (Units.oneSub (-(t • fderiv ℝ F x)) ⋯))
  exact (sub_neg_eq_add _ _).symm
lemma vary {F V V1} {m : XX → ℝ} (p : PV F V V1) (pos : PosV V) (dF : ContDiff ℝ 1 F) (dm : ContDiff ℝ 1 m) {K:NNReal} (L : LipschitzWith K F) {C C':ℝ} (b : ∀ x, ‖m x‖ ≤ C) (b' : ∀ x, ‖fderiv ℝ m x‖ ≤ C')
    (sF : ∀ x (s : Equiv.Perm (Fin 34)), F (x ∘ s) = F x ∘ s) (sm : ∀ (x:XX) (s : Equiv.Perm (Fin 34)), m (x ∘ s) = m x) {B δ:ℝ} (B0 : 0 < B) (hδ : 0 < δ) :
    ∃ e > 0, ∀ u, CS u → Pauli 17 u → NN u ≤ B → ∫ x, qq V u x ≤ e →
      Integrable (fun x => DD F m V V1 x (u x) (fderiv ℝ u x)) ∧ -δ ≤ ∫ x, DD F m V V1 x (u x) (fderiv ℝ u x) := by
  obtain ⟨U,⟨c,cU⟩,U0,E⟩ := jet_ex p L b b'
  --> U : XX → ℝ;  c : ℝ
  --> cU : ∀ (u : XX → ℝ), CS u → Integrable (fun x => U x * u x ^ 2) volume ∧ ∫ (x : XX), U x * u x ^ 2 ≤ c * NN u
  --> U0 : ∀ (x : XX), 0 ≤ U x
  --> E : Ex Jet.t (fun j => kk j.v + j.u ^ 2 + U j.x * j.u ^ 2) (fun j => |(1 + j.t • fderiv ℝ F j.x).det| * (kk j.G + V (j.x + j.t • F j.x) * (j.u + j.t * (m j.x * j.u)) ^ 2)) (fun j => kk j.v + V j.x * j.u ^ 2) fun j => DD F m V V1 j.x j.u j.v
  obtain ⟨η,η0,hη⟩ := exists_pos_mul_lt (half_pos hδ) ((1+|c|)*B)
  --> η : ℝ;  η0 : 0 < η;  hη : (1 + |c|) * B * η < δ / 2
  have E := eventually_comap.1 (E.c.def η0)
  --> E : ∀ᶠ (b : ℝ) in 𝓝 0, ∀ (a : Jet (fderiv ℝ F) m), a.t = b → ‖|(1 + a.t • fderiv ℝ F a.x).det| * (kk a.G + V (a.x + a.t • F a.x) * (a.u + a.t * (m a.x * a.u)) ^ 2) - (kk a.v + V a.x * a.u ^ 2) - a.t * DD F m V V1 a.x a.u a.v‖ ≤ η * ‖a.t * (kk a.v + a.u ^ 2 + U a.x * a.u ^ 2)‖
  have E2 : ∀ᶠ t:ℝ in 𝓝 0, ‖t‖*K < 1 := ContinuousAt.eventually_lt (by fun_prop) continuousAt_const (by simp)
  obtain ⟨t,t0,E,tK⟩ := (E.and E2).exists_gt
  --> t : ℝ;  t0 : 0 < t;  E : ∀ (a : Jet (fderiv ℝ F) m), a.t = t → …;  tK : ‖t‖ * ↑K < 1
  obtain ⟨H,eH,dH,D⟩ := diffeo dF L tK
  --> H : XX ≃ₜ XX;  eH : ∀ (x : XX), H x = x + t • F x;  dH : ContDiff ℝ 1 ⇑H.symm
  --> D : ∀ (x : XX), HasFDerivAt (⇑H) (1 + t • fderiv ℝ F x) x
  refine ⟨t*(δ/2),by positivity,fun u h P hB he => ?_⟩
  --> u : (Fin 34 → Space) → ℝ;  h : CS u;  P : Pauli 17 u;  hB : NN u ≤ B
  --> he : ∫ (x : XX), qq V u x ≤ t * (δ / 2)
  have ke (u x) : kk (fderiv ℝ u x) = kin u x := (kin_eq u x).symm
  have iD : Integrable (fun x => DD F m V V1 x (u x) (fderiv ℝ u x)) := by
    have := h.cf; have := dF.continuous_fderiv one_ne_zero; have := dm.continuous_fderiv one_ne_zero; have := dm.continuous
    --> this✝² : Continuous (fderiv ℝ u);  this✝¹ : Continuous (fderiv ℝ F);  this✝ : Continuous (fderiv ℝ m)
    --> this : Continuous m
    have ct : Continuous fun x => 2*m x+trc (fderiv ℝ F x) := by unfold trc; /-> ⊢ Continuous fun x => 2 * m x + ∑ i, ∑ k, ((fderiv ℝ F x) (EE i k) i).ofLp k -/ fun_prop
    simp only [DD,ke,mul_add,← mul_assoc _ (V _)]
    --> ⊢ Integrable (fun x => ∑ i, ∑ k, (fderiv ℝ u x) (EE i k) * (u x * (fderiv ℝ m x) (EE i k) - (fderiv ℝ u x) ((fderiv ℝ F x) (EE i k))) + V1 x * u x ^ 2 + ((2 * m x + trc (fderiv ℝ F x)) * kin u x + (2 * m x + trc (fderiv ℝ F x)) * V x * u x ^ 2)) volume
    exact (Integrable.fun_add (ci h) (h.iv p.b)).fun_add (Integrable.fun_add (h.int (ct.mul h.k) (by intro x a b; simp [kin,GG_z b])) (h.iv (locallyIntegrableOn_univ.1 ((p.a.locallyIntegrableOn _).continuousOn_mul ct.continuousOn isOpen_univ.isLocallyClosed))))
  refine ⟨iD,?_⟩
  --> ⊢ -δ ≤ ∫ (x : XX), DD F m V V1 x (u x) (fderiv ℝ u x)
  let v x := u x+t*(m x*u x)
  have cv : CS (v ∘ H.symm) := ⟨(h.d.add (contDiff_const.mul (dm.mul h.d))).comp dH,(h.sup (f := v) (by simp +contextual [v])).comp_homeomorph _⟩
  have q := pos _ cv (by
    --> ⊢ Pauli 17 (v ∘ ⇑H.symm)
    intro i j a b y
    --> i j : Fin 34;  a : i ≠ j;  b : ↑i < 17 ↔ ↑j < 17;  y : Fin 34 → Space
    --> ⊢ (v ∘ ⇑H.symm) (y ∘ ⇑(Equiv.swap i j)) = -(v ∘ ⇑H.symm) y
    obtain ⟨x,rfl⟩ := H.surjective y
    --> x : XX  ⊢ (v ∘ ⇑H.symm) (H x ∘ ⇑(Equiv.swap i j)) = -(v ∘ ⇑H.symm) (H x)
    have : H x ∘ Equiv.swap i j = H (x ∘ Equiv.swap i j) := by rw [eH,eH,sF]; /-> ⊢ (x + t • F x) ∘ ⇑(Equiv.swap i j) = x ∘ ⇑(Equiv.swap i j) + t • F x ∘ ⇑(Equiv.swap i j) -/ rfl
    simp [this,v,sm,P i j a b]; /-> ⊢ -u x + -(t * (m x * u x)) = -(t * (m x * u x)) + -u x -/ ring)
  --> q : 0 ≤ ∫ (x : XX), qq V (v ∘ ⇑H.symm) x
  have i1 := (integrableOn_image_iff_integrableOn_abs_det_fderiv_smul volume MeasurableSet.univ (fun x _ => (D x).hasFDerivWithinAt) H.injective.injOn _).1 (cv.iq p.a).integrableOn
  --> i1 : IntegrableOn (fun x => |(1 + t • fderiv ℝ F x).det| • qq V (v ∘ ⇑H.symm) (H x)) univ volume
  have e1 := integral_image_eq_integral_abs_det_fderiv_smul volume MeasurableSet.univ (fun x _ => (D x).hasFDerivWithinAt) H.injective.injOn (qq V (v ∘ H.symm))
  --> e1 : ∫ (x : XX) in ⇑H '' univ, qq V (v ∘ ⇑H.symm) x = ∫ (x : XX) in univ, |(1 + t • fderiv ℝ F x).det| • qq V (v ∘ ⇑H.symm) (H x)
  rw [image_univ,H.range_coe,Measure.restrict_univ] at e1
  --> e1 : ∫ (x : XX), qq V (v ∘ ⇑H.symm) x = ∫ (x : XX), |(1 + t • fderiv ℝ F x).det| • qq V (v ∘ ⇑H.symm) (H x)
  rw [e1] at q
  --> q : 0 ≤ ∫ (x : XX), |(1 + t • fderiv ℝ F x).det| • qq V (v ∘ ⇑H.symm) (H x)
  have iN : Integrable fun x => kin u x+u x^2 := ci h
  have i2 := (h.iq p.a).fun_add (iD.const_mul t)
  --> i2 : Integrable (fun i => qq V u i + t * DD F m V V1 i (u i) (fderiv ℝ u i)) volume
  have i3 := (iN.fun_add (cU u h).1).const_mul (η*t)
  --> i3 : Integrable (fun x => η * t * (kin u x + u x ^ 2 + U x * u x ^ 2)) volume
  have := q.trans (integral_mono (integrableOn_univ.1 i1) (i2.fun_add i3) fun x => by
    --> x : XX
    --> ⊢ |(1 + t • fderiv ℝ F x).det| • qq V (v ∘ ⇑H.symm) (H x) ≤ qq V u x + t * DD F m V V1 x (u x) (fderiv ℝ u x) + η * t * (kin u x + u x ^ 2 + U x * u x ^ 2)
    have r := (cv.df _).hasFDerivAt.comp x (D x)
    --> r : HasFDerivAt ((v ∘ ⇑H.symm) ∘ ⇑H) (fderiv ℝ (v ∘ ⇑H.symm) (H x) ∘SL (1 + t • fderiv ℝ F x)) x
    rw [show (v ∘ H.symm) ∘ H = v by ext; simp] at r
    --> r : HasFDerivAt v (fderiv ℝ (v ∘ ⇑H.symm) (H x) ∘SL (1 + t • fderiv ℝ F x)) x
    have r := r.unique ((h.df x).hasFDerivAt.add (((dm.differentiable one_ne_zero x).hasFDerivAt.mul (h.df x).hasFDerivAt).const_mul t))
    --> r : fderiv ℝ (v ∘ ⇑H.symm) (H x) ∘SL (1 + t • fderiv ℝ F x) = fderiv ℝ u x + t • (m x • fderiv ℝ u x + u x • fderiv ℝ m x)
    have := (le_abs_self _).trans (E ⟨t,x,u x,fderiv ℝ u x,fderiv ℝ (v ∘ H.symm) (H x),by
      --> ⊢ fderiv ℝ (v ∘ ⇑H.symm) (H x) - fderiv ℝ u x = t • (m x • fderiv ℝ u x + u x • fderiv ℝ m x - fderiv ℝ (v ∘ ⇑H.symm) (H x) ∘SL fderiv ℝ F x)
      ext1 e; have := congrArg (· e) r; simp at this ⊢; linarith⟩ rfl)
    simp only [ke,← eH] at this
    --> this : |(1 + t • fderiv ℝ F x).det| * (kin (v ∘ ⇑H.symm) (H x) + V (H x) * (u x + t * (m x * u x)) ^ 2) - (kin u x + V x * u x ^ 2) - t * DD F m V V1 x (u x) (fderiv ℝ u x) ≤ η * ‖t * (kin u x + u x ^ 2 + U x * u x ^ 2)‖
    rw [Real.norm_of_nonneg (by have := kin_nn u x; have := U0 x; positivity)] at this
    --> this : … ≤ η * (t * (kin u x + u x ^ 2 + U x * u x ^ 2))
    simp only [qq,comp_apply,H.symm_apply_apply,smul_eq_mul]
    --> ⊢ |(1 + t • fderiv ℝ F x).det| * (kin (v ∘ ⇑H.symm) (H x) + V (H x) * v x ^ 2) ≤ kin u x + V x * u x ^ 2 + … + …
    rw [show v x = u x+t*(m x*u x) from rfl]; /-> ⊢ |(1 + t • fderiv ℝ F x).det| * (kin (v ∘ ⇑H.symm) (H x) + V (H x) * (u x + t * (m x * u x)) ^ 2) ≤ … -/ linarith)
  --> this : 0 ≤ ∫ (x : XX), qq V u x + t * DD F m V V1 x (u x) (fderiv ℝ u x) + η * t * (kin u x + u x ^ 2 + U x * u x ^ 2)
  rw [integral_add i2 i3,integral_add (h.iq p.a) (iD.const_mul t),integral_const_mul,integral_const_mul,integral_add iN (cU u h).1,← NN] at this
  --> this : 0 ≤ ((∫ (a : XX), qq V u a) + t * ∫ (a : XX), DD F m V V1 a (u a) (fderiv ℝ u a)) + η * t * (NN u + ∫ (a : XX), U a * u a ^ 2)
  have z : NN u+∫ x, U x*u x^2 ≤ (1+|c|)*B := by nlinarith [(cU u h).2,le_abs_self c,abs_nonneg c,NN_nn u]
  refine le_of_mul_le_mul_left ?_ t0
  --> ⊢ t * -δ ≤ t * ∫ (x : XX), DD F m V V1 x (u x) (fderiv ℝ u x)
  linarith [mul_le_mul_of_nonneg_left z (mul_pos η0 t0).le,mul_lt_mul_of_pos_left hη t0]
lemma CS.perm {u : XX → ℝ} (h : CS u) (s : Equiv.Perm (Fin 34)) : CS fun x : XX => u (x ∘ s) :=
  ⟨h.d.comp (prm s).contDiff,h.s.comp_homeomorph (prm s).toHomeomorph⟩
lemma kin_perm (u : XX → ℝ) (s : Equiv.Perm (Fin 34)) (x) : kin (fun x : XX => u (x ∘ s)) x = kin u (x ∘ s) := by
  change kin (u ∘ prm s) x = _
  --> ⊢ kin (u ∘ ⇑(prm s)) x = kin u (x ∘ ⇑s)
  rw [kin_eq,kin_eq,(prm s).comp_right_fderiv,← Equiv.sum_comp s]
  --> ⊢ ∑ i, ∑ k, (fderiv ℝ u ((prm s) x) ∘SL ↑(prm s)) (EE (s i) k) ^ 2 / 2 = ∑ i, ∑ k, (fderiv ℝ u (x ∘ ⇑s)) (EE i k) ^ 2 / 2
  have e (i k) : EE (s i) k ∘ s = EE i k := by ext1 j; /-> j : Fin 34  ⊢ (EE (s i) k ∘ ⇑s) j = EE i k j -/ simp [EE,Pi.single_apply]
  simp [prm_ap,e]
def Pau (i : Fin 34) (u : XX → ℝ) := ∀ a b : Fin 34, a ≠ i → b ≠ i → a ≠ b → (a.val < 17 ↔ b.val < 17) → ∀ x : XX, u (x ∘ Equiv.swap a b) = -u x
lemma far {V u : XX → ℝ} (v : LocallyIntegrable V) (pos : PosV V) (sV : ∀ (x:XX) (s : Equiv.Perm (Fin 34)), V (x ∘ s) = V x) (h : CS u) {i} (P : Pau i u)
    (sep : ∀ x ∈ tsupport u, ∀ j ≠ i, ‖x j‖ < ‖x i‖) : 0 ≤ ∫ x, qq V u x := by
  let c (j : Fin 34) : ℝ := if j = i then 1 else if (j.val < 17 ↔ i.val < 17) then -1 else 0
  let f (j) (x:XX) := u (x ∘ Equiv.swap i j)
  have cf (j) : CS (f j) := h.perm _
  let w x := ∑ j, c j*f j x
  have cw : CS w := ⟨ContDiff.sum fun j _ => contDiff_const.mul (cf j).d,.intro (isCompact_iUnion fun j => (cf j).s) fun x hx => Finset.sum_eq_zero fun j _ => by
    --> x : XX;  hx : x ∉ ⋃ i, tsupport (f i);  j : Fin 34;  x✝ : j ∈ Finset.univ  ⊢ c j * f j x = 0
    rw [image_eq_zero_of_notMem_tsupport (f := f j) fun h => hx (mem_iUnion.2 ⟨j,h⟩),mul_zero]⟩
  have q := pos w cw (by
    --> ⊢ Pauli 17 w
    intro a b n s x
    --> a b : Fin 34;  n : a ≠ b;  s : ↑a < 17 ↔ ↑b < 17;  x : Fin 34 → Space
    --> ⊢ w (x ∘ ⇑(Equiv.swap a b)) = -w x
    simp only [w]
    --> ⊢ ∑ j, c j * f j (x ∘ ⇑(Equiv.swap a b)) = -∑ j, c j * f j x
    rw [← Equiv.sum_comp (Equiv.swap a b),← Finset.sum_neg_distrib]
    --> ⊢ ∑ i, c ((Equiv.swap a b) i) * f ((Equiv.swap a b) i) (x ∘ ⇑(Equiv.swap a b)) = ∑ x_1, -(c x_1 * f x_1 x)
    refine Finset.sum_congr rfl fun j _ => ?_
    --> j : Fin 34;  x✝ : j ∈ Finset.univ
    --> ⊢ c ((Equiv.swap a b) j) * f ((Equiv.swap a b) j) (x ∘ ⇑(Equiv.swap a b)) = -(c j * f j x)
    have one (b) (n : i ≠ b) (s : i.val < 17 ↔ b.val < 17) : c (Equiv.swap i b j)*f (Equiv.swap i b j) (x ∘ Equiv.swap i b) = -(c j*f j x) := by
      by_cases h1 : j = i
      --> h1 : j = i
      · simp [h1,c,f,n.symm,s,comp_def]
      --> h1 : ¬j = i
      by_cases h2 : j = b
      --> h2 : j = b
      · simp [h2,c,f,n.symm,s,comp_def]
      --> h2 : ¬j = b
      rw [Equiv.swap_apply_of_ne_of_ne h1 h2]
      --> ⊢ c j * f j (x ∘ ⇑(Equiv.swap i b)) = -(c j * f j x)
      by_cases h3 : (j.val < 17 ↔ i.val < 17)
      --> h3 : ↑j < 17 ↔ ↑i < 17
      · simp only [f]; rw [← mul_neg,← P j b h1 n.symm h2 (h3.trans s)]
        --> ⊢ c j * u ((x ∘ ⇑(Equiv.swap i b)) ∘ ⇑(Equiv.swap i j)) = c j * u ((x ∘ ⇑(Equiv.swap i j)) ∘ ⇑(Equiv.swap j b))
        congr 2; ext1 k; simp only [comp_apply]; congr 1
        --> k : Fin 34  ⊢ (Equiv.swap i b) ((Equiv.swap i j) k) = (Equiv.swap i j) ((Equiv.swap j b) k)
        simp only [Equiv.swap_apply_def]; clear * - h1 h2 n; /-> ⊢ (if (if k = i then j else if k = j then i else k) = i then b else if (if k = i then j else if k = j then i else k) = b then i else if k = i then j else if k = j then i else k) = if (if k = j then b else if k = b then j else k) = i then j else if (if k = j then b else if k = b then j else k) = j then i else if k = j then b else if k = b then j else k -/ grind
      --> h3 : ¬(↑j < 17 ↔ ↑i < 17)
      · simp only [c,if_neg h1,if_neg h3]; /-> ⊢ 0 * f j (x ∘ ⇑(Equiv.swap i b)) = -(0 * f j x) -/ simp
    by_cases ha : a = i
    --> ha : a = i
    · subst ha; /-> P : Pau a u;  sep : ∀ x ∈ tsupport u, ∀ (j : Fin 34), j ≠ a → ‖x j‖ < ‖x a‖;  one : ∀ (b : Fin 34), a ≠ b → (↑a < 17 ↔ ↑b < 17) → c ((Equiv.swap a b) j) * f ((Equiv.swap a b) j) (x ∘ ⇑(Equiv.swap a b)) = -(c j * f j x) -/ exact one b n s
    --> ha : ¬a = i
    by_cases hb : b = i
    --> hb : b = i
    · subst hb; rw [Equiv.swap_comm a]; /-> P : Pau b u;  sep : ∀ x ∈ tsupport u, ∀ (j : Fin 34), j ≠ b → ‖x j‖ < ‖x b‖;  one : ∀ (b_1 : Fin 34), b ≠ b_1 → (↑b < 17 ↔ ↑b_1 < 17) → c ((Equiv.swap b b_1) j) * f ((Equiv.swap b b_1) j) (x ∘ ⇑(Equiv.swap b b_1)) = -(c j * f j x);  ha : ¬a = b  ⊢ c ((Equiv.swap b a) j) * f ((Equiv.swap b a) j) (x ∘ ⇑(Equiv.swap b a)) = -(c j * f j x) -/ exact one a n.symm s.symm
    --> hb : ¬b = i
    have : c (Equiv.swap a b j) = c j := by
      simp only [c,Equiv.swap_apply_def]; clear * - ha hb s; /-> ⊢ (if (if j = a then b else if j = b then a else j) = i then 1 else if ↑(if j = a then b else if j = b then a else j) < 17 ↔ ↑i < 17 then -1 else 0) = if j = i then 1 else if ↑j < 17 ↔ ↑i < 17 then -1 else 0 -/ grind
    rw [this]
    --> ⊢ c j * f ((Equiv.swap a b) j) (x ∘ ⇑(Equiv.swap a b)) = -(c j * f j x)
    by_cases h3 : (j.val < 17 ↔ i.val < 17)
    swap
    --> h3 : ¬(↑j < 17 ↔ ↑i < 17)
    · simp only [c,if_neg h3,if_neg (show j ≠ i by rintro rfl; simp at h3)]; /-> ⊢ 0 * f ((Equiv.swap a b) j) (x ∘ ⇑(Equiv.swap a b)) = -(0 * f j x) -/ simp
    --> h3 : ↑j < 17 ↔ ↑i < 17
    simp only [f]; rw [← mul_neg,← P a b ha hb n s]
    --> ⊢ c j * u ((x ∘ ⇑(Equiv.swap a b)) ∘ ⇑(Equiv.swap i ((Equiv.swap a b) j))) = c j * u ((x ∘ ⇑(Equiv.swap i j)) ∘ ⇑(Equiv.swap a b))
    congr 2; ext1 k; simp only [comp_apply]; congr 1
    --> k : Fin 34
    --> ⊢ (Equiv.swap a b) ((Equiv.swap i ((Equiv.swap a b) j)) k) = (Equiv.swap i j) ((Equiv.swap a b) k)
    simp only [Equiv.swap_apply_def]; clear * - ha hb n; grind)
  --> q : 0 ≤ ∫ (x : XX), qq V w x
  have uq (x j k) (a : x ∈ tsupport (f j)) (n : k ≠ j) : ‖x k‖ < ‖x j‖ := by
    have := sep _ (tsupport_comp_subset_preimage u (prm (Equiv.swap i j)).continuous a) (Equiv.swap i j k) (by simp [Equiv.swap_apply_eq_iff,n])
    --> this : ‖(prm (Equiv.swap i j)) x ((Equiv.swap i j) k)‖ < ‖(prm (Equiv.swap i j)) x i‖
    simpa [prm_ap] using this
  have e (x) : qq V w x = ∑ j, c j^2*qq V (f j) x := by
    obtain ⟨j,hj⟩ : ∃ j, ∀ k ≠ j, x ∉ tsupport (f k) := by
      by_cases e : ∃ j, x ∈ tsupport (f j)
      --> e : ∃ j, x ∈ tsupport (f j)
      · obtain ⟨j,a⟩ := e; /-> j : Fin 34;  a : x ∈ tsupport (f j) -/ exact ⟨j,fun k n b => (uq x j k a n).asymm (uq x k j b n.symm)⟩
      --> e : ¬∃ j, x ∈ tsupport (f j)
      · exact ⟨i,fun k _ b => e ⟨k,b⟩⟩
    have z0 k n := image_eq_zero_of_notMem_tsupport (hj k n)
    --> z0 : ∀ (k : Fin 34), k ≠ j → f k x = 0
    have z1 k n := fderiv_of_notMem_tsupport ℝ (hj k n)
    --> z1 : ∀ (k : Fin 34), k ≠ j → fderiv ℝ (f k) x = 0
    have d : fderiv ℝ w x = c j•fderiv ℝ (f j) x := (HasFDerivAt.fun_sum fun j _ => ((cf j).df x).hasFDerivAt.const_mul (c j)).fderiv.trans (Fintype.sum_eq_single j fun k n => by simp [z1 k n])
    have d0 : w x = c j*f j x := Fintype.sum_eq_single j fun k n => by simp [z0 k n]
    rw [Fintype.sum_eq_single j fun k n => by simp [qq,kin_eq,z0 k n,z1 k n]]
    --> ⊢ qq V w x = c j ^ 2 * qq V (f j) x
    simp only [qq,kin_eq,d,d0,ContinuousLinearMap.smul_apply,smul_eq_mul,mul_pow,mul_div_assoc,← Finset.mul_sum]; /-> ⊢ c j ^ 2 * ∑ i, ∑ i_1, (fderiv ℝ (f j) x) (EE i i_1) ^ 2 / 2 + V x * (c j ^ 2 * f j x ^ 2) = c j ^ 2 * (∑ i, ∑ k, (fderiv ℝ (f j) x) (EE i k) ^ 2 / 2 + V x * f j x ^ 2) -/ ring
  have e2 (j) : ∫ x, qq V (f j) x = ∫ x, qq V u x := by
    rw [← int_prm (Equiv.swap i j) (qq V u)]; /-> ⊢ ∫ (x : XX), qq V (f j) x = ∫ (x : XX), qq V u (x ∘ ⇑(Equiv.swap i j)) -/ simp only [qq,f,kin_perm,sV]
  simp only [e] at q
  --> q : 0 ≤ ∫ (x : XX), ∑ j, c j ^ 2 * qq V (f j) x
  rw [integral_finset_sum _ fun j _ => ((cf j).iq v).const_mul _] at q
  --> q : 0 ≤ ∑ i, ∫ (a : XX), c i ^ 2 * qq V (f i) a
  simp only [integral_const_mul,e2,← Finset.sum_mul] at q
  --> q : 0 ≤ (∑ i, c i ^ 2) * ∫ (x : XX), qq V u x
  exact nonneg_of_mul_nonneg_right q (Finset.sum_pos' (fun _ _ => sq_nonneg _) ⟨i,by simp [c]⟩)
def rq (i : Fin 34) (W u : XX → ℝ) (x : XX) := qq W u x-‖GG u i x‖^2/2
lemma rq_eq (i W u x) : rq i W u x = (∑ j ∈ Finset.univ.erase i, ‖GG u j x‖^2/2)+W x*u x^2 := by
  rw [Finset.sum_erase_eq_sub (by simp),rq,qq,kin]; /-> ⊢ ∑ i, ‖GG u i x‖ ^ 2 / 2 + W x * u x ^ 2 - ‖GG u i x‖ ^ 2 / 2 = ∑ x_1, ‖GG u x_1 x‖ ^ 2 / 2 - ‖GG u i x‖ ^ 2 / 2 + W x * u x ^ 2 -/ ring
structure Rem (i : Fin 34) (V W : XX → ℝ) : Prop where
  v : LocallyIntegrable V
  w : LocallyIntegrable W
  pos : PosV V
  sV : ∀ (x:XX) (s : Equiv.Perm (Fin 34)), V (x ∘ s) = V x
  ind : ∀ x y : XX, (∀ j ≠ i, x j = y j) → W x = W y
  le : ∀ x, V x ≤ W x+∑ j, 1/‖x i-x j‖
lemma lim0 {a b : ℝ} (h : ∀ e:ℝ, 0 < e → e < 1 → 0 ≤ a+e*b) : 0 ≤ a := by
  have : Tendsto (fun e:ℝ => a+e*b) (𝓝[>] 0) (𝓝 a) := (Continuous.tendsto' (by fun_prop) _ _ (by simp)).mono_left nhdsWithin_le_nhds
  exact ge_of_tendsto this (by filter_upwards [Ioo_mem_nhdsGT one_pos] with e he; /-> e : ℝ;  he : e ∈ Ioo 0 1  ⊢ 0 ≤ a + e * b -/ exact h e he.1 he.2)
lemma Rem.one {i V W} (r : Rem i V W) {u : XX → ℝ} (h : CS u) (P : Pau i u) : 0 ≤ ∫ x, rq i W u x := by
  refine lim0 (b := ∫ x, ‖GG u i x‖^2/2+34*u x^2) fun e e0 e1 => ?_
  --> e : ℝ;  e0 : 0 < e;  e1 : e < 1
  --> ⊢ 0 ≤ (∫ (x : XX), rq i W u x) + e * ∫ (x : XX), ‖GG u i x‖ ^ 2 / 2 + 34 * u x ^ 2
  obtain ⟨R,R0,hR⟩ := h.s.isBounded.exists_pos_norm_le
  --> R : ℝ;  R0 : R > 0;  hR : ∀ x ∈ tsupport u, ‖x‖ ≤ R
  let c (j) : ℝ := if j = i then e else 1
  have c0 (j) : c j ≠ 0 := by simp only [c]; /-> ⊢ (if j = i then e else 1) ≠ 0 -/ split_ifs <;> positivity
  let L : XX ≃L[ℝ] XX := (LinearEquiv.piCongrRight fun j => LinearEquiv.smulOfNeZero ℝ Space (c j) (c0 j)).toContinuousLinearEquiv
  have La (x j) : L x j = c j•x j := rfl
  obtain ⟨b,hb⟩ := exists_norm_eq Space (c := 2*R+1) (by positivity)
  --> b : Space;  hb : ‖b‖ = 2 * R + 1
  let H := L.toHomeomorph.trans (Homeomorph.addRight (Pi.single i b))
  have Ha (x) : H x = L x+Pi.single i b := rfl
  have Hj (x j) (n : j ≠ i) : H x j = x j := by simp [Ha,La,c,n]
  have Hi (x) : H x i = e•x i+b := by simp [Ha,La,c]
  have cs : CS (u ∘ H) := ⟨h.d.comp (L.contDiff.add contDiff_const),h.s.comp_homeomorph H⟩
  have sep (x) (hx : H x ∈ tsupport u) (j) (n : j ≠ i) : 1 ≤ e*(‖x i‖-‖x j‖) := by
    have a := (norm_le_pi_norm _ j).trans (hR _ hx)
    --> a : ‖H x j‖ ≤ R
    have a' := (norm_le_pi_norm _ i).trans (hR _ hx)
    --> a' : ‖H x i‖ ≤ R
    rw [Hj _ _ n] at a; rw [Hi] at a'
    --> a : ‖x j‖ ≤ R;  a' : ‖e • x i + b‖ ≤ R
    have := norm_sub_le (e•x i+b) (e•x i)
    --> this : ‖e • x i + b - e • x i‖ ≤ ‖e • x i + b‖ + ‖e • x i‖
    rw [add_sub_cancel_left,hb,norm_smul,Real.norm_of_nonneg e0.le] at this
    --> this : 2 * R + 1 ≤ ‖e • x i + b‖ + e * ‖x i‖
    nlinarith
  have q := far r.v r.pos r.sV cs (i := i) (by
    --> ⊢ Pau i (u ∘ ⇑H)
    intro a b ha hb n s x
    --> hb✝ : ‖b✝‖ = 2 * R + 1;  Ha : ∀ (x : XX), H x = L x + Pi.single i b✝
    --> Hi : ∀ (x : XX), H x i = e • x i + b✝;  a b : Fin 34;  ha : a ≠ i;  hb : b ≠ i;  n : a ≠ b
    --> s : ↑a < 17 ↔ ↑b < 17;  x : XX  ⊢ (u ∘ ⇑H) (x ∘ ⇑(Equiv.swap a b)) = -(u ∘ ⇑H) x
    simp only [comp_apply]; rw [← P a b ha hb n s]; congr 1; ext1 j
    --> j : Fin 34  ⊢ H (x ∘ ⇑(Equiv.swap a b)) j = (H x ∘ ⇑(Equiv.swap a b)) j
    by_cases z : j = i
    --> z : j = i
    · simp [z,Hi,Equiv.swap_apply_of_ne_of_ne ha.symm hb.symm]
    --> z : ¬j = i
    · rw [Hj _ _ z,comp_apply,comp_apply,Hj]; rw [Equiv.swap_apply_def]; /-> ⊢ (if j = a then b else if j = b then a else j) ≠ i -/ split_ifs <;> assumption)
    (fun x hx j n => by nlinarith [sep x (tsupport_comp_subset_preimage u H.continuous hx) j n])
  --> q : 0 ≤ ∫ (x : XX), qq V (u ∘ ⇑H) x
  have g (j x) : GG (u ∘ H) j x = c j•GG u j (H x) := by
    have dH : HasFDerivAt H (L : XX →L[ℝ] XX) x := L.hasFDerivAt.add_const (Pi.single i b : XX)
    have := (h.df (H x)).hasFDerivAt.comp x dH
    --> this : HasFDerivAt (u ∘ ⇑H) (fderiv ℝ u (H x) ∘SL ↑L) x
    have l (k) : L (EE j k) = c j•EE j k := by ext1 a; /-> a : Fin 34  ⊢ L (EE j k) a = (c j • EE j k) a -/ by_cases z : a = j <;> simp [La,EE,z]
    ext k; /-> k : Fin 3  ⊢ (GG (u ∘ ⇑H) j x).ofLp k = (c j • GG u j (H x)).ofLp k -/ simp [GG,this.fderiv,l]
  have i1 : Integrable (rq i W u) := (h.iq r.w).sub (g := fun x => ‖GG u i x‖^2/2) (ci h)
  have i2 : Integrable fun x => e*(‖GG u i x‖^2/2+34*u x^2) := ci h
  rw [← integral_const_mul,← integral_add i1 i2,← integral_add_right_eq_self _ (Pi.single i b)]
  --> ⊢ 0 ≤ ∫ (x : Fin 34 → Space), rq i W u (x + Pi.single i b) + e * (‖GG u i (x + Pi.single i b)‖ ^ 2 / 2 + 34 * u (x + Pi.single i b) ^ 2)
  have i3 := (i1.fun_add i2).comp_add_right (Pi.single i b)
  --> i3 : Integrable (fun t => rq i W u (t + Pi.single i b) + e * (‖GG u i (t + Pi.single i b)‖ ^ 2 / 2 + 34 * u (t + Pi.single i b) ^ 2)) volume
  have ch (f : XX → ℝ) (i : Integrable f) (le : ∀ x, qq V (u ∘ H) x ≤ f (L x)) : 0 ≤ ∫ x, f x := by
    have d := L.toLinearEquiv.isUnit_det'.ne_zero
    --> d : LinearMap.det ↑↑L ≠ 0
    have m : Measure.map L volume = _ := Measure.map_linearMap_addHaar_eq_smul_addHaar volume d
    --> m : Measure.map (⇑L) volume = ENNReal.ofReal |(LinearMap.det ↑↑L)⁻¹| • volume
    have me : MeasurableEmbedding L := L.toHomeomorph.measurableEmbedding
    have := q.trans (integral_mono (cs.iq r.v) ((me.integrable_map_iff (g := f)).1 (by rw [m]; exact i.smul_measure ENNReal.ofReal_ne_top)) le)
    --> this : 0 ≤ ∫ (x : XX), (f ∘ ⇑L) x
    simp only [comp_apply] at this
    --> this : 0 ≤ ∫ (x : XX), f (L x)
    rw [← me.integral_map,m,integral_smul_measure,ENNReal.toReal_ofReal (abs_nonneg _)] at this
    --> this : 0 ≤ |(LinearMap.det ↑↑L)⁻¹| • ∫ (x : XX), f x ∂volume
    exact nonneg_of_mul_nonneg_right this (by positivity)
  refine ch _ i3 fun x => ?_
  --> x : XX
  --> ⊢ qq V (u ∘ ⇑H) x ≤ rq i W u (L x + Pi.single i b) + e * (‖GG u i (L x + Pi.single i b)‖ ^ 2 / 2 + 34 * u (L x + Pi.single i b) ^ 2)
  rw [← Ha]
  --> ⊢ qq V (u ∘ ⇑H) x ≤ rq i W u (H x) + e * (‖GG u i (H x)‖ ^ 2 / 2 + 34 * u (H x) ^ 2)
  have a : rq i W (u ∘ H) x = rq i W u (H x) := by
    rw [rq_eq,rq_eq,r.ind _ _ (Hj x)]; congr 1
    --> ⊢ ∑ j ∈ Finset.univ.erase i, ‖GG (u ∘ ⇑H) j x‖ ^ 2 / 2 = ∑ j ∈ Finset.univ.erase i, ‖GG u j (H x)‖ ^ 2 / 2
    exact Finset.sum_congr rfl fun j hj => by simp [g,c,Finset.ne_of_mem_erase hj]
  have v : V x*u (H x)^2 ≤ (W x+34*e)*u (H x)^2 := by
    by_cases z : u (H x) = 0
    --> z : u (H x) = 0
    · simp [z]
    --> z : ¬u (H x) = 0
    gcongr; refine (r.le x).trans ?_; gcongr
    --> ⊢ ∑ j, 1 / ‖x i - x j‖ ≤ 34 * e
    refine (Finset.sum_le_sum (g := fun _ => e) fun j _ => ?_).trans (by simp)
    --> j : Fin 34;  x✝ : j ∈ Finset.univ  ⊢ 1 / ‖x i - x j‖ ≤ e
    by_cases n : j = i
    --> n : j = i
    · simp [n,e0.le]
    --> n : ¬j = i
    exact div_le_of_le_mul₀ (norm_nonneg _) e0.le ((sep x (subset_tsupport _ z) j n).trans (by gcongr; /-> ⊢ ‖x i‖ - ‖x j‖ ≤ ‖x i - x j‖ -/ exact norm_sub_norm_le _ _))
  rw [← a]; simp only [rq,qq,g,c,if_true,norm_smul,Real.norm_of_nonneg e0.le,comp_apply]
  --> ⊢ kin (u ∘ ⇑H) x + V x * u (H x) ^ 2 ≤ kin (u ∘ ⇑H) x + W x * u (H x) ^ 2 - (e * ‖GG u i (H x)‖) ^ 2 / 2 + …
  linarith [mul_nonneg (mul_pos e0 (sub_pos.2 e1)).le (sq_nonneg ‖GG u i (H x)‖)]
lemma iwr {u W f : XX → ℝ} (h : CS u) (w : LocallyIntegrable W) (c : Continuous f) (i) : Integrable fun x => f x*rq i W u x := by
  have a : Integrable fun x => f x*(kin u x-‖GG u i x‖^2/2) := ci h
  have b := h.iv (locallyIntegrableOn_univ.1 ((w.locallyIntegrableOn _).continuousOn_mul c.continuousOn isOpen_univ.isLocallyClosed))
  --> b : Integrable (fun x => f x * W x * u x ^ 2) volume
  exact (a.fun_add b).congr (ae_of_all _ fun x => by simp only [rq,qq]; /-> x : XX  ⊢ f x * (kin u x - ‖GG u i x‖ ^ 2 / 2) + f x * W x * u x ^ 2 = f x * (kin u x + W x * u x ^ 2 - ‖GG u i x‖ ^ 2 / 2) -/ ring)
lemma Rem.wt {i V W} (r : Rem i V W) {u : XX → ℝ} (h : CS u) (P : Pauli 17 u) {w : Space → ℝ} (d : ContDiff ℝ 1 w) (w0 : ∀ y, 0 ≤ w y) : 0 ≤ ∫ x, w (x i)*rq i W u x := by
  refine lim0 (b := ∫ x, rq i W u x) fun e e0 _ => ?_
  --> e : ℝ;  e0 : 0 < e;  x✝ : e < 1
  --> ⊢ 0 ≤ (∫ (x : XX), w (x i) * rq i W u x) + e * ∫ (x : XX), rq i W u x
  have p (y) : 0 < w y+e := by linarith [w0 y]
  obtain ⟨s,ds,hs⟩ : ∃ s : Space → ℝ, ContDiff ℝ 1 s ∧ ∀ y, s y^2 = w y+e := ⟨_,(d.add contDiff_const).sqrt fun y => (p y).ne',fun y => Real.sq_sqrt (p y).le⟩
  have q := r.one (u := fun x => s (x i)*u x) ⟨(ds.comp (by fun_prop)).mul h.d,h.s.mul_left⟩ (by
    --> ⊢ Pau i fun x => s (x i) * u x
    intro a b ha hb n t x; /-> a b : Fin 34;  ha : a ≠ i;  hb : b ≠ i;  n : a ≠ b;  t : ↑a < 17 ↔ ↑b < 17;  x : XX  ⊢ (fun x => s (x i) * u x) (x ∘ ⇑(Equiv.swap a b)) = -(fun x => s (x i) * u x) x -/ simp [P a b n t,Equiv.swap_apply_of_ne_of_ne ha.symm hb.symm])
  --> q : 0 ≤ ∫ (x : XX), rq i W (fun x => s (x i) * u x) x
  have := d.continuous
  --> this : Continuous w
  rw [← integral_const_mul,← integral_add (iwr h r.w (by fun_prop) i) (iwr h r.w continuous_const i)]
  --> ⊢ 0 ≤ ∫ (a : XX), w (a i) * rq i W u a + e * rq i W u a
  refine q.trans_eq (integral_congr_ae (ae_of_all _ fun x => ?_))
  --> x : XX  ⊢ rq i W (fun x => s (x i) * u x) x = (fun a => w (a i) * rq i W u a + e * rq i W u a) x
  have D : HasFDerivAt (fun x => s (x i)*u x) _ x := ((ds.differentiable one_ne_zero _).hasFDerivAt.comp x (hasFDerivAt_apply i x)).mul (h.df x).hasFDerivAt
  --> D : HasFDerivAt (fun x => s (x i) * u x) ((s ∘ fun f => f i) x • fderiv ℝ u x + u x • fderiv ℝ s (x i) ∘SL ContinuousLinearMap.proj i) x
  dsimp only
  --> ⊢ rq i W (fun x => s (x i) * u x) x = w (x i) * rq i W u x + e * rq i W u x
  rw [← add_mul,← hs,rq_eq,rq_eq,mul_add,Finset.mul_sum]; congr 1
  --> ⊢ ∑ j ∈ Finset.univ.erase i, ‖GG (fun x => s (x i) * u x) j x‖ ^ 2 / 2 = ∑ i_1 ∈ Finset.univ.erase i, s (x i) ^ 2 * (‖GG u i_1 x‖ ^ 2 / 2)
  · refine Finset.sum_congr rfl fun j hj => ?_
    --> j : Fin 34;  hj : j ∈ Finset.univ.erase i
    --> ⊢ ‖GG (fun x => s (x i) * u x) j x‖ ^ 2 / 2 = s (x i) ^ 2 * (‖GG u j x‖ ^ 2 / 2)
    have : GG (fun x => s (x i)*u x) j x = s (x i)•GG u j x := by ext k; /-> k : Fin 3  ⊢ (GG (fun x => s (x i) * u x) j x).ofLp k = (s (x i) • GG u j x).ofLp k -/ simp [GG,D.fderiv,EE,(Finset.ne_of_mem_erase hj).symm]
    simp [this,norm_smul,mul_pow,mul_div_assoc]
  --> ⊢ W x * (s (x i) * u x) ^ 2 = s (x i) ^ 2 * (W x * u x ^ 2)
  · ring

def AA (g : Space → ℝ) (u : XX → ℝ) (i : Fin 34) (x : XX) := ∫ y, g y*u (update x i y)
lemma pauli {u : XX → ℝ} (h : CS u) (P : Pauli 17 u) {g : Space → ℝ} (m : Measurable g) {C:ℝ} (b : ∀ y, ‖g y‖ ≤ C) (s : HasCompactSupport g) :
    (∀ i, Integrable fun x => g (x i)*AA g u i x*u x) ∧ ∀ n > 0, ∫ y, g y^2 ≤ n → ∑ i, ∫ x, g (x i)*AA g u i x*u x ≤ 2*n*∫ x, u x^2 := by
  have c := h.c
  --> c : Continuous u
  obtain ⟨D,hD⟩ := c.bounded_above_of_compact_support h.s
  --> D : ℝ;  hD : ∀ (x : XX), ‖u x‖ ≤ D
  have ig : Integrable g := memLp_one_iff_integrable.1 (s.memLp_of_bound m.aestronglyMeasurable C (ae_of_all _ b))
  obtain ⟨R,R0,hR⟩ := h.s.exists_pos_le_norm
  --> R : ℝ;  R0 : 0 < R;  hR : ∀ (x : XX), R ≤ ‖x‖ → u x = 0
  obtain ⟨S,S0,hS⟩ := s.exists_pos_le_norm
  --> S : ℝ;  S0 : 0 < S;  hS : ∀ (x : Space), S ≤ ‖x‖ → g x = 0
  let f i (x:XX) := g (x i)*AA g u i x
  have l2 (i) : MemLp (f i) 2 volume := by
    have mA : Measurable (AA g u i) := (StronglyMeasurable.integral_prod_right' (f := fun p : XX × Space => g p.2*u (update p.1 i p.2)) (Measurable.stronglyMeasurable (by fun_prop))).measurable
    refine HasCompactSupport.memLp_of_bound (.intro (isCompact_closedBall 0 (R+S)) fun x hx => ?_) (Measurable.aestronglyMeasurable (by fun_prop)) (C*∫ y, ‖g y‖*D) (ae_of_all _ fun x => ?_)
    --> x : XX;  hx : x ∉ Metric.closedBall 0 (R + S)  ⊢ f i x = 0
    · rw [mem_closedBall_zero_iff,pi_norm_le_iff_of_nonneg (by positivity)] at hx
      --> hx : ¬∀ (i : Fin 34), ‖x i‖ ≤ R + S
      push Not at hx; obtain ⟨j,hj⟩ := hx
      --> j : Fin 34;  hj : R + S < ‖x j‖
      by_cases e : j = i
      --> e : j = i
      · simp [f,← e,hS (x j) (by linarith)]
      --> e : ¬j = i
      have z (y) : u (update x i y) = 0 := hR _ (le_trans (by simp [e]; linarith) (norm_le_pi_norm _ j))
      simp [f,AA,z]
    --> x : XX  ⊢ ‖f i x‖ ≤ C * ∫ (y : Space), ‖g y‖ * D
    · exact norm_mul_le_of_le (b _) (norm_integral_le_of_norm_le (ig.norm.mul_const D) (ae_of_all _ fun y => norm_mul_le_of_le le_rfl (hD _)))
  have i1 (i) : Integrable fun x => f i x*u x := (l2 i).integrable_mul (c.memLp_of_hasCompactSupport (p := 2) h.s)
  have i2 (i j) : Integrable fun x => f i x*f j x := (l2 i).integrable_mul (l2 j)
  have fu (i x y) : f i (update x i y) = AA g u i x*g y := by simp [f,AA,mul_comm]
  have orth (i j : Fin 34) (n : i ≠ j) (t : i.val < 17 ↔ j.val < 17) : ∫ x, f i x*f j x = 0 := by
    refine (slice_eq i (i2 i j) (integrable_zero _ _ _) fun x => ?_).trans (by simp)
    --> x : Fin 34 → Space
    --> ⊢ ∫ (y : Space), f i (update x i y) * f j (update x i y) = ∫ (y : Space), 0 (update x i y)
    let F (y z) := g y*(g z*u (update (update x i y) j z))
    have sw := integral_integral_swap (f := F) (μ := volume) (ν := volume) ((ig.norm.mul_prod (ig.norm.mul_const D)).mono' (Measurable.aestronglyMeasurable (by unfold F; fun_prop)) (ae_of_all _ fun p => norm_mul_le_of_le le_rfl (norm_mul_le_of_le le_rfl (hD _))))
    --> sw : ∫ (x : Space) (y : Space), F x y = ∫ (y : Space) (x : Space), F x y
    have an (y z) : F y z = -F z y := by
      have : update (update x i y) j z = update (update x i z) j y ∘ Equiv.swap i j := by
        ext1 k; simp only [comp_apply,update_apply,Equiv.swap_apply_def]; clear * - n; /-> k : Fin 34  ⊢ (if k = j then z else if k = i then y else x k) = if (if k = i then j else if k = j then i else k) = j then y else if (if k = i then j else if k = j then i else k) = i then z else x (if k = i then j else if k = j then i else k) -/ grind
      simp only [F]; rw [this,P i j n t]; /-> ⊢ g y * (g z * -u (update (update x i z) j y)) = -(g z * (g y * u (update (update x i z) j y))) -/ ring
    have s2 : ∫ z, ∫ y, F y z = -∫ z, ∫ y, F z y := by simp only [← integral_neg,← an]
    have z : ∫ y, ∫ z, F y z = 0 := by linarith
    trans (AA g u i x*g (x j))*∫ y, ∫ z, F y z
    --> ⊢ … = AA g u i x * g (x j) * ∫ (y : Space) (z : Space), F y z
    · rw [← integral_const_mul]; congr 1; ext y; rw [fu]; simp only [F,f,integral_const_mul,AA,update_of_ne n.symm]; /-> y : Space  ⊢ (∫ (y : Space), g y * u (update x i y)) * g y * (g (x j) * ∫ (y_1 : Space), g y_1 * u (update (update x i y) j y_1)) = (∫ (y : Space), g y * u (update x i y)) * g (x j) * (g y * ∫ (y_1 : Space), g y_1 * u (update (update x i y) j y_1)) -/ ring
    --> ⊢ AA g u i x * g (x j) * ∫ (y : Space) (z : Space), F y z = ∫ (y : Space), 0 (update x i y)
    · simp [z]
  refine ⟨i1,fun n n0 hn => ?_⟩
  --> n : ℝ;  n0 : n > 0;  hn : ∫ (y : Space), g y ^ 2 ≤ n
  have dg (i) : ∫ x, f i x*f i x ≤ n*∫ x, f i x*u x := by
    rw [← sub_nonneg,← integral_const_mul,← integral_sub ((i1 i).const_mul n) (i2 i i)]
    --> ⊢ 0 ≤ ∫ (a : XX), n * (f i a * u a) - f i a * f i a
    refine slice_nn i (((i1 i).const_mul n).sub (i2 i i)) fun x => ?_
    --> x : Fin 34 → Space
    --> ⊢ 0 ≤ ∫ (y : Space), n * (f i (update x i y) * u (update x i y)) - f i (update x i y) * f i (update x i y)
    have a : Integrable fun y => g y*u (update x i y) := ig.mul_bdd (Measurable.aestronglyMeasurable (by fun_prop)) (ae_of_all _ fun _ => hD _)
    have b : Integrable fun y => g y^2 := by simpa only [sq] using ig.mul_bdd ig.1 (ae_of_all _ b)
    have e (y) : n*(f i (update x i y)*u (update x i y))-f i (update x i y)*f i (update x i y) = n*AA g u i x*(g y*u (update x i y))-AA g u i x^2*g y^2 := by rw [fu]; /-> ⊢ n * (AA g u i x * g y * u (update x i y)) - AA g u i x * g y * (AA g u i x * g y) = … -/ ring
    simp only [e]
    --> ⊢ 0 ≤ ∫ (y : Space), n * AA g u i x * (g y * u (update x i y)) - AA g u i x ^ 2 * g y ^ 2
    rw [integral_sub (a.const_mul _) (b.const_mul _),integral_const_mul,integral_const_mul,← AA]
    --> ⊢ 0 ≤ n * AA g u i x * AA g u i x - AA g u i x ^ 2 * ∫ (a : Space), g a ^ 2
    nlinarith [sq_nonneg (AA g u i x)]
  have blk (T : Finset (Fin 34)) (t : ∀ i ∈ T, ∀ j ∈ T, (i.val < 17 ↔ j.val < 17)) : ∑ i ∈ T, ∫ x, f i x*u x ≤ n*∫ x, u x^2 := by
    have a : Integrable fun x => n^2*u x^2 := ci h
    have b i (_ : i ∈ T) := integrable_finset_sum T fun j _ => i2 i j
    --> b : ∀ i ∈ T, Integrable (fun a => ∑ i_1 ∈ T, f i a * f i_1 a) volume
    have := integral_mono ((integrable_finset_sum T fun i _ => i1 i).const_mul (2*n)) (a.fun_add (integrable_finset_sum T b)) fun x => by
      --> x : XX  ⊢ 2 * n * ∑ i ∈ T, f i x * u x ≤ n ^ 2 * u x ^ 2 + ∑ i ∈ T, ∑ i_1 ∈ T, f i x * f i_1 x
      simp only [← Finset.mul_sum,← Finset.sum_mul]; /-> ⊢ 2 * n * ((∑ i ∈ T, f i x) * u x) ≤ n ^ 2 * u x ^ 2 + (∑ i ∈ T, f i x) * ∑ i ∈ T, f i x -/ linarith [sq_nonneg (n*u x-∑ i ∈ T, f i x)]
    --> this : ∫ (x : XX), 2 * n * ∑ i ∈ T, f i x * u x ≤ ∫ (x : XX), n ^ 2 * u x ^ 2 + ∑ i ∈ T, ∑ i_1 ∈ T, f i x * f i_1 x
    rw [integral_add a (integrable_finset_sum T b),integral_const_mul,integral_const_mul,integral_finset_sum T b,integral_finset_sum T fun i _ => i1 i] at this
    --> this : 2 * n * ∑ i ∈ T, ∫ (a : XX), f i a * u a ≤ (n ^ 2 * ∫ (a : XX), u a ^ 2) + ∑ i ∈ T, ∫ (a : XX), ∑ i_1 ∈ T, f i a * f i_1 a
    have e : ∑ i ∈ T, ∫ x, ∑ j ∈ T, f i x*f j x ≤ n*∑ i ∈ T, ∫ x, f i x*u x := by
      rw [Finset.mul_sum]; refine Finset.sum_le_sum fun i hi => ?_
      --> i : Fin 34;  hi : i ∈ T  ⊢ ∫ (x : XX), ∑ j ∈ T, f i x * f j x ≤ n * ∫ (x : XX), f i x * u x
      rw [integral_finset_sum T fun j _ => i2 i j,Finset.sum_eq_single_of_mem i hi fun j hj n => orth i j n.symm (t i hi j hj)]; /-> ⊢ ∫ (x : XX), f i x * f i x ≤ n * ∫ (x : XX), f i x * u x -/ exact dg i
    exact le_of_mul_le_mul_left (by linarith) n0
  rw [← Finset.sum_filter_add_sum_filter_not _ (fun i : Fin 34 => i.val < 17)]
  --> ⊢ (∑ x with ↑x < 17, ∫ (x_1 : XX), g (x_1 x) * AA g u x x_1 * u x_1) + ∑ x with ¬↑x < 17, ∫ (x_1 : XX), g (x_1 x) * AA g u x x_1 * u x_1 ≤ 2 * n * ∫ (x : XX), u x ^ 2
  exact (add_le_add (blk _ (by simp only [Finset.mem_filter]; tauto)) (blk _ (by simp only [Finset.mem_filter]; tauto))).trans_eq (by ring)
open Numerics
lemma cell1 {f f' : ℝ → ℝ} (d : ∀ r, HasDerivAt f (f' r) r) (c' : Continuous f') {a b A T B c e : ℝ} (ab : a < b) (T0 : 0 ≤ T) (TA : T ≤ A) (k0 : 0 ≤ T/(b-a)+c*(b-a)) {m:ℝ} (hm : ∫ r in a..b, f r = (b-a)*m) :
    (A-T)/(b-a)*(f b-f a)^2+(T/(b-a)+c*(b-a))*(m-f a)^2+c*(b-a)*(2*m*f a-f a^2)+B*(f b^2-f a^2)-e*(b*f b^2-a*f a^2) ≤ ∫ r in a..b, A*f' r^2+2*B*f r*f' r+c*f r^2-e*(f r^2+2*r*f r*f' r) := by
  have cf : Continuous f := continuous_iff_continuousAt.2 fun r => (d r).continuousAt
  obtain ⟨h,rfl⟩ : ∃ h, b = a+h := ⟨b-a,by ring⟩
  --> ⊢ (A - T) / (a + h - a) * (f (a + h) - f a) ^ 2 + (T / (a + h - a) + c * (a + h - a)) * (m - f a) ^ 2 + c * (a + h - a) * (2 * m * f a - f a ^ 2) + B * (f (a + h) ^ 2 - f a ^ 2) - e * ((a + h) * f (a + h) ^ 2 - a * f a ^ 2) ≤ ∫ (r : ℝ) in a..a + h, …
  have h0 : 0 < h := by linarith
  rw [add_sub_cancel_left] at *
  --> k0 : 0 ≤ T / h + c * h;  hm : ∫ (r : ℝ) in a..a + h, f r = h * m
  --> ⊢ (A - T) / h * (f (a + h) - f a) ^ 2 + (T / h + c * h) * (m - f a) ^ 2 + c * h * (2 * m * f a - f a ^ 2) + B * (f (a + h) ^ 2 - f a ^ 2) - … ≤ …
  obtain ⟨s,hs⟩ : ∃ s, s = (f (a+h)-f a)/h := ⟨_,rfl⟩
  have k1 : 0 ≤ T/h^2+c := (div_nonneg k0 h0.le).trans_eq (by field_simp)
  have dt (r) (hr : r ∈ Icc a (a+h)) : HasDerivAt (fun r => Real.tan ((a+h-r)/h)/h) (-(1+Real.tan ((a+h-r)/h)^2)/h^2) r := by
    have n : Real.cos ((a+h-r)/h) ≠ 0 := (Real.cos_pos_of_le_one (by rw [abs_le,le_div_iff₀ h0,div_le_iff₀ h0]; constructor <;> linarith [hr.1,hr.2])).ne'
    have := ((Real.hasDerivAt_tan n).comp r (((hasDerivAt_id' r).const_sub (a+h)).div_const h)).div_const h
    --> this : HasDerivAt (fun x => (Real.tan ∘ fun x => (a + h - x) / h) x / h) (1 / Real.cos ((a + h - r) / h) ^ 2 * (-1 / h) / h) r
    exact this.congr_deriv (by rw [← Real.inv_one_add_tan_sq n,one_div,inv_inv]; /-> ⊢ (1 + Real.tan ((a + h - r) / h) ^ 2) * (-1 / h) / h = -(1 + Real.tan ((a + h - r) / h) ^ 2) / h ^ 2 -/ ring)
  have J (r) := (cf.integral_hasStrictDerivAt a r).hasDerivAt
  --> J : ∀ (r : ℝ), HasDerivAt (fun u => ∫ (x : ℝ) in a..u, f x) (f r) r
  have D (r) (hr : r ∈ Icc a (a+h)) := ((((((d r).const_mul ((A-T)*2*s)).fun_add (((dt r hr).fun_mul (((d r).sub_const (f a)).fun_pow 2)).const_mul T)).fun_add ((J r).const_mul ((T/h^2+c)*2*(m-f a)+2*c*f a))).fun_sub ((hasDerivAt_id' r).const_mul ((A-T)*s^2+(T/h^2+c)*(m^2-f a^2)+c*f a^2))).fun_add (((d r).fun_pow 2).const_mul B)).fun_sub (((hasDerivAt_id' r).fun_mul ((d r).fun_pow 2)).const_mul e)
  refine le_trans (le_of_eq ?_) (intervalIntegral.sub_le_integral_of_hasDeriv_right_of_le ab.le (fun r hr => (D r hr).continuousAt.continuousWithinAt) (fun r hr => (D r (Ioo_subset_Icc_self hr)).hasDerivWithinAt) (Continuous.integrableOn_Icc (by fun_prop)) fun r _ => ?_)
  · simp only [hm,hs,sub_self,zero_div,Real.tan_zero,intervalIntegral.integral_same]; field_simp; ring
  --> r : ℝ;  x✝ : r ∈ Ioo a (a + h)
  --> ⊢ (A - T) * 2 * s * f' r + T * (-(1 + Real.tan ((a + h - r) / h) ^ 2) / h ^ 2 * (f r - f a) ^ 2 + Real.tan ((a + h - r) / h) / h * (↑2 * (f r - f a) ^ (2 - 1) * f' r)) + ((T / h ^ 2 + c) * 2 * (m - f a) + 2 * c * f a) * f r - ((A - T) * s ^ 2 + (T / h ^ 2 + c) * (m ^ 2 - f a ^ 2) + c * f a ^ 2) * 1 + B * (↑2 * f r ^ (2 - 1) * f' r) - e * (1 * f r ^ 2 + r * (↑2 * f r ^ (2 - 1) * f' r)) ≤ …
  · simp only [Nat.cast_ofNat,Nat.add_one_sub_one,pow_one]
    --> ⊢ (A - T) * 2 * s * f' r + T * (… + Real.tan ((a + h - r) / h) / h * (2 * (f r - f a) * f' r)) + … - … + B * (2 * f r * f' r) - e * (1 * f r ^ 2 + r * (2 * f r * f' r)) ≤ …
    generalize Real.tan _ = z
    --> z : ℝ
    --> ⊢ (A - T) * 2 * s * f' r + T * (-(1 + z ^ 2) / h ^ 2 * (f r - f a) ^ 2 + z / h * (2 * (f r - f a) * f' r)) + … - … + B * (2 * f r * f' r) - … ≤ …
    linear_combination mul_nonneg (sub_nonneg.2 TA) (sq_nonneg (f' r-s))+mul_nonneg T0 (sq_nonneg (f' r-z/h*(f r-f a)))+mul_nonneg k1 (sq_nonneg (f r-m))
def fm (i:ℕ) (c r u Y:ℝ) := Ah i*tf i^2*Y^2+2*(Bh i*tf i)*u*Y+c*u^2-ep i*(u^2+2*r*u*Y)
@[fun_prop] lemma fm_c (i c r) {a b : Sph → ℝ} (h : Continuous a) (k : Continuous b) : Continuous fun o => fm i c r (a o) (b o) := by unfold fm; /-> ⊢ Continuous fun o => Ah i * tf i ^ 2 * b o ^ 2 + 2 * (Bh i * tf i) * a o * b o + c * a o ^ 2 - ep i * (a o ^ 2 + 2 * r * a o * b o) -/ fun_prop
def uu (f : ℝ → ℝ) (i:ℕ) := if i = 0 then 0 else f (tf i)
@[simp] lemma uu0 (f) : uu f 0 = 0 := rfl
def av (f : ℝ → ℝ) (i:ℕ) := (∫ r in tf i..tf (i+1), f r)/hh i
def II (f : ℝ → ℝ) (n k:ℕ) := ∑ i ∈ Finset.range n, gw i k*hh i*av f i
def stp (t : ℕ → ℝ) (n:ℕ) (f : ℕ → ℝ) (r:ℝ) := ∑ i ∈ Finset.range n, (Ioc (t i) (t (i+1))).indicator (fun _ => f i) r
@[fun_prop] lemma stp_m (t n f) : Measurable (stp t n f) := Finset.measurable_sum _ fun _ _ => measurable_const.indicator measurableSet_Ioc
lemma stp_b (t n f r) : ‖stp t n f r‖ ≤ ∑ i ∈ Finset.range n, ‖f i‖ := norm_sum_le_of_le _ fun _ _ => norm_indicator_le_norm_self _ _
structure Grid (t : ℕ → ℝ) (n:ℕ) : Prop where
  z : t 0 = 0
  s : ∀ i < n, t i < t (i+1)
section
variable {t : ℕ → ℝ} {n:ℕ} (g : Grid t n)
include g
lemma Grid.le {i j} (h : i ≤ j) (k : j ≤ n) : t i ≤ t j := by
  induction j,h using Nat.le_induction with
  | base => rfl
  | succ j _ a => exact (a (by omega)).trans (g.s j k).le
lemma Grid.nn {j} (k : j ≤ n) : 0 ≤ t j := g.z ▸ g.le (Nat.zero_le _) k
lemma Grid.ex {r} (a : 0 < r) (b : r ≤ t n) : ∃ i < n, r ∈ Ioc (t i) (t (i+1)) := by
  have := Ioc_subset_biUnion_Ioc n t ⟨g.z ▸ a,b⟩
  --> this : r ∈ ⋃ i ∈ Finset.range n, Ioc (t i) (t (i + 1))
  simpa only [mem_iUnion,Finset.mem_range,exists_prop] using this
lemma Grid.val {i r} (h : i < n) (k : r ∈ Ioc (t i) (t (i+1))) (f) : stp t n f r = f i := by
  rw [stp,Finset.sum_eq_single_of_mem i (by simpa),indicator_of_mem k]
  --> ⊢ ∀ b ∈ Finset.range n, b ≠ i → (Ioc (t b) (t (b + 1))).indicator (fun x => f b) r = 0
  intro j hj e; refine indicator_of_notMem (fun m => ?_) _
  --> j : ℕ;  hj : j ∈ Finset.range n;  e : j ≠ i;  m : r ∈ Ioc (t j) (t (j + 1))  ⊢ False
  rcases e.lt_or_gt with e|e
  --> e : j < i
  · linarith [g.le (show j+1 ≤ i from e) h.le,k.1,m.2]
  --> e : i < j
  · linarith [g.le (show i+1 ≤ j from e) (Finset.mem_range_le hj),k.2,m.1]
lemma Grid.out {r} (h : t n < r) (f) : stp t n f r = 0 :=
  Finset.sum_eq_zero fun i hi => indicator_of_notMem (fun m => h.not_ge (m.2.trans (g.le (Finset.mem_range.1 hi) le_rfl))) _
lemma Grid.pol {f : Space → ℝ} (h : Integrable f) : (∀ i < n, IntervalIntegrable (fun r:ℝ => r^2*∫ o, f (r•o.1) ∂sg) volume (t i) (t (i+1))) ∧
    ∫ x, f x = (∑ i ∈ Finset.range n, ∫ r in t i..t (i+1), r^2*∫ o, f (r•o.1) ∂sg)+∫ r in Ioi (t n), r^2*∫ o, f (r•o.1) ∂sg := by
  obtain ⟨a,b,_⟩ := polar h
  --> a : IntegrableOn (fun r => r ^ 2 * ∫ (o : ↑Sph), f (r • ↑o) ∂sg) (Ioi 0) volume
  --> b : ∫ (x : Space), f x = ∫ (r : ℝ) in Ioi 0, r ^ 2 * ∫ (o : ↑Sph), f (r • ↑o) ∂sg
  --> right✝ : ∀ᵐ (r : ℝ) ∂volume.restrict (Ioi 0), Integrable (fun o => f (r • ↑o)) sg
  have c i (hi : i < n) := (intervalIntegrable_iff_integrableOn_Ioc_of_le (g.s i hi).le).2 (a.mono_set fun r hr => (g.nn hi.le).trans_lt hr.1)
  --> c : ∀ i < n, IntervalIntegrable (fun r => r ^ 2 * ∫ (o : ↑Sph), f (r • ↑o) ∂sg) volume (t i) (t (i + 1))
  refine ⟨c,?_⟩
  --> ⊢ ∫ (x : Space), f x = (∑ i ∈ Finset.range n, ∫ (r : ℝ) in t i..t (i + 1), r ^ 2 * ∫ (o : ↑Sph), f (r • ↑o) ∂sg) + ∫ (r : ℝ) in Ioi (t n), r ^ 2 * ∫ (o : ↑Sph), f (r • ↑o) ∂sg
  rw [intervalIntegral.sum_integral_adjacent_intervals c,g.z,intervalIntegral.integral_interval_add_Ioi a (a.mono_set (Ioi_subset_Ioi (g.nn le_rfl))),b]
end
lemma scont {f : ℝ → Sph → ℝ} (c : Continuous (uncurry f)) : Continuous fun r => ∫ o, f r o ∂sg := by
  simpa using continuous_parametric_integral_of_continuous (μ := sg) c isCompact_univ
lemma sswap {f : ℝ → Sph → ℝ} (c : Continuous (uncurry f)) {a b:ℝ} (h : a ≤ b) : ∫ r in a..b, ∫ o, f r o ∂sg = ∫ o, (∫ r in a..b, f r o) ∂sg := by
  simp only [intervalIntegral.integral_of_le h]; apply integral_integral_swap
  --> ⊢ Integrable (uncurry f) ((volume.restrict (Ioc a b)).prod sg)
  rw [← Measure.restrict_univ (μ := sg),Measure.prod_restrict]
  --> ⊢ Integrable (uncurry f) ((volume.prod sg).restrict (Ioc a b ×ˢ univ))
  exact (c.continuousOn.integrableOn_compact (isCompact_Icc.prod isCompact_univ)).mono_set (prod_mono Ioc_subset_Icc_self le_rfl)
lemma sder {f f' : ℝ → Sph → ℝ} (c : Continuous (uncurry f)) (c' : Continuous (uncurry f')) (d : ∀ o r, HasDerivAt (f · o) (f' r o) r) (r) : HasDerivAt (fun r => ∫ o, f r o ∂sg) (∫ o, f' r o ∂sg) r := …  -- left out, as it's proved elsewhere
def g3 (k:ℕ) (y:Space) := stp tf (48*nc) (gw · k) ‖y‖/‖y‖^2
lemma g3_m (k) : Measurable (g3 k) := by unfold g3; /-> ⊢ Measurable fun y => stp tf (48 * nc) (fun x => gw x k) ‖y‖ / ‖y‖ ^ 2 -/ fun_prop
section
variable (H : Facts)
include H
lemma gF : Grid tf (48*nc) := ⟨H.1.1,fun i h => (H.2.1 i h).1⟩
lemma gC : Grid tc nc := ⟨H.1.1,fun i h => ((gF H).s (48*i) (by omega)).trans_le ((gF H).le (j := 48*(i+1)) (by omega) (by omega))⟩
lemma hh0 {i} (h : i < 48*nc) : 0 < hh i := sub_pos.2 ((gF H).s i h)
lemma cell2 {f f' : ℝ → ℝ} (d : ∀ r, HasDerivAt f (f' r) r) (c' : Continuous f') {i c} (h : i < 48*nc) (hc : Ch i ≤ c) :
    cb i c (f (tf i)) (f (tf (i+1))) (av f i) (f (tf i)) (f (tf (i+1))) (av f i) ≤ ∫ r in tf i..tf (i+1), fm i c r (f r) (f' r) := by
  obtain ⟨_,_,_,_,a,b,k⟩ := H.2.2.2.1 i h
  --> left✝³ : 0 ≤ Ah i;  left✝² : 0 < dA i;  left✝¹ : dB i ^ 2 ≤ dA i * dC i;  left✝ : 0 ≤ tlo i
  --> a : 0 ≤ At i;  b : At i ≤ Ah i * tf i ^ 2;  k : 0 ≤ At i / hh i + Ch i * hh i
  refine le_trans (le_of_eq ?_) (cell1 d c' (B := Bh i*tf i) (e := ep i) (c := c) ((gF H).s i h) a b (by rw [← hh]; nlinarith [hh0 H h]) (m := av f i) (mul_div_cancel₀ _ (hh0 H h).ne').symm)
  --> ⊢ … = (Ah i * tf i ^ 2 - At i) / (tf (i + 1) - tf i) * (f (tf (i + 1)) - f (tf i)) ^ 2 + (At i / (tf (i + 1) - tf i) + c * (tf (i + 1) - tf i)) * (av f i - f (tf i)) ^ 2 + c * (tf (i + 1) - tf i) * (2 * av f i * f (tf i) - f (tf i) ^ 2) + Bh i * tf i * (f (tf (i + 1)) ^ 2 - f (tf i) ^ 2) - ep i * (tf (i + 1) * f (tf (i + 1)) ^ 2 - tf i * f (tf i) ^ 2)
  unfold cb hh; ring
lemma tlo0 {i} (h : i < 48*nc) : 0 ≤ tlo i := (H.2.2.2.1 i h).2.2.2.1
lemma cell3 {f f' : ℝ → ℝ} (d : ∀ r, HasDerivAt f (f' r) r) (c' : Continuous f') {i c} (h : i < 48*nc) (hc : Ch i ≤ c) :
    cb i c (uu f i) (uu f (i+1)) (av f i) (uu f i) (uu f (i+1)) (av f i) ≤ ∫ r in tf i..tf (i+1), fm i c r (f r) (f' r) := by
  refine le_trans (le_of_eq ?_) (cell2 H d c' h hc)
  --> ⊢ … = cb i c (f (tf i)) (f (tf (i + 1))) (av f i) (f (tf i)) (f (tf (i + 1))) (av f i)
  rcases i with _|i
  --> h : 0 < 48 * nc;  hc : Ch 0 ≤ c
  --> ⊢ cb 0 c (uu f 0) (uu f (0 + 1)) (av f 0) (uu f 0) (uu f (0 + 1)) (av f 0) = cb 0 c (f (tf 0)) (f (tf (0 + 1))) (av f 0) (f (tf 0)) (f (tf (0 + 1))) (av f 0)
  · obtain ⟨_,_,_,_,a,b,_⟩ := H.2.2.2.1 0 h
    --> left✝³ : 0 ≤ Ah 0;  left✝² : 0 < dA 0;  left✝¹ : dB 0 ^ 2 ≤ dA 0 * dC 0;  left✝ : 0 ≤ tlo 0
    --> a : 0 ≤ At 0;  b : At 0 ≤ Ah 0 * tf 0 ^ 2;  right✝ : 0 ≤ At 0 / hh 0 + Ch 0 * hh 0
    have : At 0 = 0 := le_antisymm (by simpa [H.1.1] using b) a
    simp [cb,uu,this,H.1.1]; /-> ⊢ c * hh 0 * av f 0 * av f 0 = c * hh 0 * (av f 0 - f 0) * (av f 0 - f 0) + c * hh 0 * (av f 0 * f 0 + f 0 * av f 0 - f 0 * f 0) -/ ring
  --> h : i + 1 < 48 * nc;  hc : Ch (i + 1) ≤ c
  --> ⊢ cb (i + 1) c (uu f (i + 1)) (uu f (i + 1 + 1)) (av f (i + 1)) (uu f (i + 1)) (uu f (i + 1 + 1)) (av f (i + 1)) = cb (i + 1) c (f (tf (i + 1))) (f (tf (i + 1 + 1))) (av f (i + 1)) (f (tf (i + 1))) (f (tf (i + 1 + 1))) (av f (i + 1))
  · simp [uu]
lemma rad1 {f f' : ℝ → ℝ} (d : ∀ r, HasDerivAt f (f' r) r) (c' : Continuous f') : 0 ≤ ∑ i ∈ Finset.range (48*nc), ∫ r in tf i..tf (i+1), fm i (Cv i) r (f r) (f' r) := by
  obtain ⟨_,a,b,_⟩ := H.2.2.2.2.2.1
  --> left✝ : -1 ≤ Pm 0 0 0;  a : -1 ≤ Pv 0;  b : Pv (48 * nc) ≤ 0
  --> right✝ : psd 5 fun j k => 4 * Real.pi * dl j k * (1 - dl 0 j) - Pm (48 * nc) j k
  refine le_trans ?_ ((Finset.sum_range_sub' (fun i => Pv i*uu f i^2) _).ge.trans (Finset.sum_le_sum fun i h => ?_))
  --> ⊢ 0 ≤ Pv 0 * uu f 0 ^ 2 - Pv (48 * nc) * uu f (48 * nc) ^ 2
  · rw [uu0]; /-> ⊢ 0 ≤ Pv 0 * 0 ^ 2 - Pv (48 * nc) * uu f (48 * nc) ^ 2 -/ nlinarith [sq_nonneg (uu f (48*nc))]
  --> i : ℕ;  h : i ∈ Finset.range (48 * nc)
  --> ⊢ Pv i * uu f i ^ 2 - Pv (i + 1) * uu f (i + 1) ^ 2 ≤ ∫ (r : ℝ) in tf i..tf (i + 1), fm i (Cv i) r (f r) (f' r)
  rw [Finset.mem_range] at h
  --> h : i < 48 * nc
  refine le_trans ?_ (cell3 H d c' h (by unfold Cv; /-> ⊢ Ch i ≤ Ch i + 2 * tlo i -/ linarith [tlo0 H h]))
  --> ⊢ … ≤ cb i (Cv i) (uu f i) (uu f (i + 1)) (av f i) (uu f i) (uu f (i + 1)) (av f i)
  have := (H.2.2.2.2.1 i h).2 fun j => if j = 0 then uu f i else if j = 1 then uu f (i+1) else av f i
  --> this : 0 ≤ ∑ i_1 ∈ Finset.range 3, ∑ j ∈ Finset.range 3, (if i_1 = 0 then uu f i else if i_1 = 1 then uu f (i + 1) else av f i) * (fun j k => M1 i j k) i_1 j * if j = 0 then uu f i else if j = 1 then uu f (i + 1) else av f i
  simp [Finset.sum_range_succ,M1,dl,cb] at this
  unfold cb; /-> ⊢ … ≤ (Ah i * tf i ^ 2 - At i) / hh i * (uu f (i + 1) - uu f i) * (uu f (i + 1) - uu f i) + (At i / hh i + Cv i * hh i) * (av f i - uu f i) * (av f i - uu f i) + Cv i * hh i * (av f i * uu f i + uu f i * av f i - uu f i * uu f i) + Bh i * tf i * (uu f (i + 1) * uu f (i + 1) - uu f i * uu f i) - ep i * (tf (i + 1) * uu f (i + 1) * uu f (i + 1) - tf i * uu f i * uu f i) -/ linear_combination this
lemma rad0 {f f' : ℝ → ℝ} (d : ∀ r, HasDerivAt f (f' r) r) (c' : Continuous f') : -(4*Real.pi*∑ k ∈ Finset.range 4, II f (48*nc) k^2) ≤ ∑ i ∈ Finset.range (48*nc), ∫ r in tf i..tf (i+1), fm i (Ch i) r (f r) (f' r) := by
  obtain ⟨a,_,_,b⟩ := H.2.2.2.2.2.1
  --> a : -1 ≤ Pm 0 0 0;  left✝¹ : -1 ≤ Pv 0;  left✝ : Pv (48 * nc) ≤ 0
  --> b : psd 5 fun j k => 4 * Real.pi * dl j k * (1 - dl 0 j) - Pm (48 * nc) j k
  let z (i j:ℕ) := if j = 0 then uu f i else II f i (j-1)
  refine le_trans ?_ ((Finset.sum_range_sub' (fun i => ∑ j ∈ Finset.range 5, ∑ k ∈ Finset.range 5, z i j*Pm i j k*z i k) _).ge.trans (Finset.sum_le_sum fun i h => ?_))
  --> ⊢ … ≤ ∑ j ∈ Finset.range 5, ∑ k ∈ Finset.range 5, z 0 j * Pm 0 j k * z 0 k - ∑ j ∈ Finset.range 5, ∑ k ∈ Finset.range 5, z (48 * nc) j * Pm (48 * nc) j k * z (48 * nc) k
  · have := b (z (48*nc))
    --> this : 0 ≤ ∑ i ∈ Finset.range 5, ∑ j ∈ Finset.range 5, z (48 * nc) i * (fun j k => 4 * Real.pi * dl j k * (1 - dl 0 j) - Pm (48 * nc) j k) i j * z (48 * nc) j
    have e (k) : II f 0 k = 0 := rfl
    simp [Finset.sum_range_succ,z,dl,e] at this ⊢
    linarith
  --> i : ℕ;  h : i ∈ Finset.range (48 * nc)
  --> ⊢ ∑ j ∈ Finset.range 5, ∑ k ∈ Finset.range 5, z i j * Pm i j k * z i k - ∑ j ∈ Finset.range 5, ∑ k ∈ Finset.range 5, z (i + 1) j * Pm (i + 1) j k * z (i + 1) k ≤ …
  rw [Finset.mem_range] at h
  --> h : i < 48 * nc
  refine le_trans ?_ (cell3 H d c' h le_rfl)
  --> ⊢ … ≤ cb i (Ch i) (uu f i) (uu f (i + 1)) (av f i) (uu f i) (uu f (i + 1)) (av f i)
  have := (H.2.2.2.2.1 i h).1 fun j => if j = 5 then uu f (i+1) else if j = 6 then av f i else z i j
  --> this : 0 ≤ ∑ i_1 ∈ Finset.range 7, ∑ j ∈ Finset.range 7, (if i_1 = 5 then uu f (i + 1) else if i_1 = 6 then av f i else z i i_1) * (fun j k => M0 i j k) i_1 j * if j = 5 then uu f (i + 1) else if j = 6 then av f i else z i j
  have e (k) : II f (i+1) k = II f i k+gw i k*hh i*av f i := Finset.sum_range_succ _ _
  simp [Finset.sum_range_succ,M0,Lm,dl,cb,z] at this
  simp [Finset.sum_range_succ,cb,z,e]
  linear_combination this
lemma g3_s (k) : HasCompactSupport (g3 k) := .intro (isCompact_closedBall 0 (tf (48*nc))) fun y hy => by
  --> ⊢ g3 k y = 0
  rw [g3,(gF H).out (by simpa using hy),zero_div]
lemma g3_c (k) {i y} (h : i < 48*nc) (m : ‖y‖ ∈ Ioc (tf i) (tf (i+1))) : |g3 k y| ≤ |gd (i/48) k| := by
  rw [g3,(gF H).val h m,gw,abs_div,abs_mul,abs_sq,abs_sq]
  --> ⊢ |gd (i / 48) k| * tf i ^ 2 / ‖y‖ ^ 2 ≤ |gd (i / 48) k|
  refine div_le_of_le_mul₀ (by positivity) (by positivity) ?_
  --> ⊢ |gd (i / 48) k| * tf i ^ 2 ≤ |gd (i / 48) k| * ‖y‖ ^ 2
  have := (gF H).nn h.le; gcongr; /-> this : 0 ≤ tf i  ⊢ tf i ≤ ‖y‖ -/ exact m.1.le
lemma g3_b (k y) : ‖g3 k y‖ ≤ ∑ i ∈ Finset.range (48*nc), |gd (i/48) k| := by
  rcases (norm_nonneg y).eq_or_lt with a|a
  --> a : 0 = ‖y‖
  · simp [g3,← a]; /-> ⊢ 0 ≤ ∑ i ∈ Finset.range (48 * nc), |gd (i / 48) k| -/ positivity
  --> a : 0 < ‖y‖
  rcases lt_or_ge (tf (48*nc)) ‖y‖ with b|b
  --> b : tf (48 * nc) < ‖y‖
  · simp [g3,(gF H).out b]; positivity
  --> b : ‖y‖ ≤ tf (48 * nc)
  obtain ⟨i,h,m⟩ := (gF H).ex a b
  --> i : ℕ;  h : i < 48 * nc;  m : ‖y‖ ∈ Ioc (tf i) (tf (i + 1))
  exact (g3_c H k h m).trans (Finset.single_le_sum (f := fun i => |gd (i/48) k|) (fun _ _ => abs_nonneg _) (Finset.mem_range.2 h))
lemma g3_l (k p) : MemLp (g3 k) p volume := (g3_s H k).memLp_of_bound (g3_m k).aestronglyMeasurable _ (ae_of_all _ (g3_b H k))
lemma g3_o (k) {r} (h : tf (48*nc) < r) (o:Sph) : g3 k (r•o.1) = 0 := by
  rw [g3,nrm_smul _ (((gF H).nn le_rfl).trans h.le),(gF H).out h,zero_div]
lemma g3_n (k) : ∫ y, g3 k y^2 ≤ gn k := by
  obtain ⟨a,b⟩ := (gF H).pol (g3_l H k 2).integrable_sq
  --> a : ∀ i < 48 * nc, IntervalIntegrable (fun r => r ^ 2 * ∫ (o : ↑Sph), g3 k (r • ↑o) ^ 2 ∂sg) volume (tf i) (tf (i + 1))
  --> b : ∫ (x : Space), g3 k x ^ 2 = (∑ i ∈ Finset.range (48 * nc), ∫ (r : ℝ) in tf i..tf (i + 1), r ^ 2 * ∫ (o : ↑Sph), g3 k (r • ↑o) ^ 2 ∂sg) + ∫ (r : ℝ) in Ioi (tf (48 * nc)), r ^ 2 * ∫ (o : ↑Sph), g3 k (r • ↑o) ^ 2 ∂sg
  rw [b,setIntegral_eq_zero_of_forall_eq_zero fun r hr => by simp [g3_o H k hr],add_zero]
  --> ⊢ ∑ i ∈ Finset.range (48 * nc), ∫ (r : ℝ) in tf i..tf (i + 1), r ^ 2 * ∫ (o : ↑Sph), g3 k (r • ↑o) ^ 2 ∂sg ≤ gn k
  refine Finset.sum_le_sum fun i h => ?_
  --> i : ℕ;  h : i ∈ Finset.range (48 * nc)
  --> ⊢ … ≤ hh i * (4 * Real.pi * (gd (i / 48) k ^ 2 * tf (i + 1) ^ 2))
  rw [Finset.mem_range] at h
  --> h : i < 48 * nc
  refine le_trans (intervalIntegral.integral_mono_on_of_le_Ioo ((gF H).s i h).le (a i h) intervalIntegrable_const fun r m => ?_) (intervalIntegral.integral_const (4*Real.pi*(gd (i/48) k^2*tf (i+1)^2))).le
  --> r : ℝ;  m : r ∈ Ioo (tf i) (tf (i + 1))
  --> ⊢ r ^ 2 * ∫ (o : ↑Sph), g3 k (r • ↑o) ^ 2 ∂sg ≤ 4 * Real.pi * (gd (i / 48) k ^ 2 * tf (i + 1) ^ 2)
  have r0 := ((gF H).nn h.le).trans m.1.le
  --> r0 : 0 ≤ r
  have : ∫ o, g3 k (r•o.1)^2 ∂sg ≤ ∫ o, gd (i/48) k^2 ∂sg := integral_mono_of_nonneg (ae_of_all _ fun _ => sq_nonneg _) si (ae_of_all _ fun o => sq_le_sq.2 (g3_c H k h (by rw [nrm_smul _ r0]; /-> o : ↑Sph  ⊢ r ∈ Ioc (tf i) (tf (i + 1)) -/ exact ⟨m.1,m.2.le⟩)))
  refine (mul_le_mul (pow_le_pow_left₀ r0 m.2.le 2) this (by positivity) (by positivity)).trans_eq ?_
  --> ⊢ tf (i + 1) ^ 2 * ∫ (o : ↑Sph), gd (i / 48) k ^ 2 ∂sg = 4 * Real.pi * (gd (i / 48) k ^ 2 * tf (i + 1) ^ 2)
  rw [integral_const,sg_univ,smul_eq_mul]; /-> ⊢ tf (i + 1) ^ 2 * (4 * Real.pi * gd (i / 48) k ^ 2) = 4 * Real.pi * (gd (i / 48) k ^ 2 * tf (i + 1) ^ 2) -/ ring
lemma one_body {u T : Space → ℝ} (h : CS u) (iT : Integrable T) (out : ∀ y, tf (48*nc) < ‖y‖ → 0 ≤ T y)
    (le : ∀ i < 48*nc, ∀ r ∈ Ioc (tf i) (tf (i+1)), ∀ o : Sph, fm i (Ch i) r (u (r•o.1)) ⟪o.1,gr u (r•o.1)⟫+tlo i*(r^2*(‖gr u (r•o.1)‖^2-⟪o.1,gr u (r•o.1)⟫^2)) ≤ r^2*T (r•o.1)) :
    0 ≤ (∫ y, T y)+∑ k ∈ Finset.range 4, (∫ y, g3 k y*u y)^2 := by
  have c := h.c; have c1 := gr_c h.d; have G := gF H
  --> c : Continuous u;  c1 : Continuous (gr u);  G : Grid tf (48 * nc)
  obtain ⟨f,f',d,c',e,e'⟩ : ∃ f f' : ℝ → ℝ, (∀ r, HasDerivAt f (f' r) r) ∧ Continuous f' ∧ (∀ r:ℝ, ∫ o, u (r•o.1) ∂sg = 4*Real.pi*f r) ∧ ∀ r:ℝ, ∫ o, ⟪o.1,gr u (r•o.1)⟫ ∂sg = 4*Real.pi*f' r :=
    ⟨_,_,fun r => (sder (f := fun r o => u (r•o.1)) (f' := fun r o => ⟪o.1,gr u (r•o.1)⟫) (by fun_prop) (by fun_prop) (fun o => ray h.d o.1) r).div_const (4*Real.pi),(scont (by fun_prop)).div_const _,fun _ => by field_simp,fun _ => by field_simp⟩
  have cf : Continuous f := continuous_iff_continuousAt.2 fun r => (d r).continuousAt
  have eg (k) : ∫ y, g3 k y*u y = 4*Real.pi*II f (48*nc) k := by
    rw [(G.pol (f := fun y => g3 k y*u y) ((g3_l H k 2).integrable_mul (c.memLp_of_hasCompactSupport (p := 2) h.s))).2,setIntegral_eq_zero_of_forall_eq_zero fun r hr => by simp [g3_o H k hr],add_zero,II,Finset.mul_sum]
    --> ⊢ ∑ i ∈ Finset.range (48 * nc), ∫ (r : ℝ) in tf i..tf (i + 1), r ^ 2 * ∫ (o : ↑Sph), g3 k (r • ↑o) * u (r • ↑o) ∂sg = ∑ i ∈ Finset.range (48 * nc), 4 * Real.pi * (gw i k * hh i * av f i)
    refine Finset.sum_congr rfl fun i h => ?_
    --> i : ℕ;  h : i ∈ Finset.range (48 * nc)
    --> ⊢ ∫ (r : ℝ) in tf i..tf (i + 1), r ^ 2 * ∫ (o : ↑Sph), g3 k (r • ↑o) * u (r • ↑o) ∂sg = 4 * Real.pi * (gw i k * hh i * av f i)
    rw [Finset.mem_range] at h
    --> h : i < 48 * nc
    rw [mul_assoc (gw i k),av,mul_div_cancel₀ _ (hh0 H h).ne',← intervalIntegral.integral_const_mul,← intervalIntegral.integral_const_mul]
    --> ⊢ … = ∫ (x : ℝ) in tf i..tf (i + 1), 4 * Real.pi * (gw i k * f x)
    refine intervalIntegral.integral_congr_ae (ae_of_all _ fun r m => ?_)
    --> r : ℝ;  m : r ∈ uIoc (tf i) (tf (i + 1))
    --> ⊢ r ^ 2 * ∫ (o : ↑Sph), g3 k (r • ↑o) * u (r • ↑o) ∂sg = 4 * Real.pi * (gw i k * f r)
    rw [uIoc_of_le (G.s i h).le] at m
    --> m : r ∈ Ioc (tf i) (tf (i + 1))
    have r0 := (G.nn h.le).trans_lt m.1
    --> r0 : 0 < r
    simp only [g3,nrm_smul _ r0.le,G.val h m,integral_const_mul,e]; /-> ⊢ r ^ 2 * (gw i k / r ^ 2 * (4 * Real.pi * f r)) = 4 * Real.pi * (gw i k * f r) -/ field_simp
  let W (i) (r:ℝ) (o:Sph) := fm i (Cv i) r (u (r•o.1)-f r) (⟪o.1,gr u (r•o.1)⟫-f' r)
  have cW (i) : Continuous (uncurry (W i)) := by unfold W fm; /-> ⊢ Continuous (uncurry fun r o => Ah i * tf i ^ 2 * (⟪↑o, gr u (r • ↑o)⟫ - f' r) ^ 2 + 2 * (Bh i * tf i) * (u (r • ↑o) - f r) * (⟪↑o, gr u (r • ↑o)⟫ - f' r) + Cv i * (u (r • ↑o) - f r) ^ 2 - ep i * ((u (r • ↑o) - f r) ^ 2 + 2 * r * (u (r • ↑o) - f r) * (⟪↑o, gr u (r • ↑o)⟫ - f' r))) -/ fun_prop
  have w0 : 0 ≤ ∑ i ∈ Finset.range (48*nc), ∫ r in tf i..tf (i+1), ∫ o, W i r o ∂sg := by
    rw [Finset.sum_congr rfl fun i h => sswap (cW i) (G.s i (Finset.mem_range.1 h)).le,← integral_finset_sum _ fun i _ => sint (intervalIntegral.continuous_parametric_intervalIntegral_of_continuous' (by unfold W fm; fun_prop) _ _)]
    --> ⊢ 0 ≤ ∫ (a : ↑Sph), ∑ i ∈ Finset.range (48 * nc), ∫ (t : ℝ) in tf i..tf (i + 1), W i t a ∂sg
    exact integral_nonneg fun o => rad1 H (fun r => (ray h.d o.1 r).fun_sub (d r)) (by fun_prop)
  obtain ⟨a,b⟩ := G.pol iT
  --> a : ∀ i < 48 * nc, IntervalIntegrable (fun r => r ^ 2 * ∫ (o : ↑Sph), T (r • ↑o) ∂sg) volume (tf i) (tf (i + 1))
  --> b : ∫ (x : Space), T x = (∑ i ∈ Finset.range (48 * nc), ∫ (r : ℝ) in tf i..tf (i + 1), r ^ 2 * ∫ (o : ↑Sph), T (r • ↑o) ∂sg) + ∫ (r : ℝ) in Ioi (tf (48 * nc)), r ^ 2 * ∫ (o : ↑Sph), T (r • ↑o) ∂sg
  have key (i) (hi : i ∈ Finset.range (48*nc)) : 4*Real.pi*(∫ r in tf i..tf (i+1), fm i (Ch i) r (f r) (f' r))+∫ r in tf i..tf (i+1), ∫ o, W i r o ∂sg ≤ ∫ r in tf i..tf (i+1), r^2*∫ o, T (r•o.1) ∂sg := by
    rw [Finset.mem_range] at hi
    --> hi : i < 48 * nc
    have i1 : IntervalIntegrable (fun r => 4*Real.pi*fm i (Ch i) r (f r) (f' r)) volume (tf i) (tf (i+1)) := Continuous.intervalIntegrable (by unfold fm; fun_prop) _ _
    have i2 := (scont (cW i)).intervalIntegrable (μ := volume) (tf i) (tf (i+1))
    --> i2 : IntervalIntegrable (fun r => ∫ (o : ↑Sph), W i r o ∂sg) volume (tf i) (tf (i + 1))
    rw [← intervalIntegral.integral_const_mul,← intervalIntegral.integral_add i1 i2]
    --> ⊢ ∫ (x : ℝ) in tf i..tf (i + 1), 4 * Real.pi * fm i (Ch i) x (f x) (f' x) + ∫ (o : ↑Sph), W i x o ∂sg ≤ …
    simp only [intervalIntegral.integral_of_le (G.s i hi).le]
    --> ⊢ ∫ (x : ℝ) in Ioc (tf i) (tf (i + 1)), … ∂volume ≤ ∫ (r : ℝ) in Ioc (tf i) (tf (i + 1)), … ∂volume
    refine integral_mono_ae (i1.add i2).1 (a i hi).1 ?_
    --> ⊢ (fun x => …) ≤ᵐ[volume.restrict (Ioc (tf i) (tf (i + 1)))] fun r => …
    filter_upwards [ae_restrict_mem measurableSet_Ioc,ae_restrict_of_ae_restrict_of_subset (s := Ioc (tf i) (tf (i+1))) (t := Ioi 0) (fun r m => (G.nn hi.le).trans_lt m.1) (polar iT).2.2] with r m it
    --> r : ℝ;  m : r ∈ Ioc (tf i) (tf (i + 1));  it : Integrable (fun o => T (r • ↑o)) sg
    --> ⊢ 4 * Real.pi * fm i (Ch i) r (f r) (f' r) + ∫ (o : ↑Sph), W i r o ∂sg ≤ r ^ 2 * ∫ (o : ↑Sph), T (r • ↑o) ∂sg
    have l := integral_mono si (it.const_mul (r^2)) (le i hi r m)
    --> l : ∫ (x : ↑Sph), fm i (Ch i) r (u (r • ↑x)) ⟪↑x, gr u (r • ↑x)⟫ + tlo i * (r ^ 2 * (‖gr u (r • ↑x)‖ ^ 2 - ⟪↑x, gr u (r • ↑x)⟫ ^ 2)) ∂sg ≤ ∫ (x : ↑Sph), r ^ 2 * T (r • ↑x) ∂sg
    have du := h.d
    --> du : ContDiff ℝ 1 u
    have p := poinc (u := fun x => u (r•x)-f r) (by fun_prop) (by rw [integral_sub si si,e,integral_const,sg_univ]; /-> ⊢ 4 * Real.pi * f r - (4 * Real.pi) • f r = 0 -/ simp)
    --> p : 2 * ∫ (o : ↑Sph), (u (r • ↑o) - f r) ^ 2 ∂sg ≤ ∫ (o : ↑Sph), ∑ j, LL j (j + 1) (fun x => u (r • x) - f r) ↑o ^ 2 ∂sg
    have q (o:Sph) : ∑ j, LL j (j+1) (fun x => u (r•x)-f r) o.1^2 = r^2*(‖gr u (r•o.1)‖^2-⟪o.1,gr u (r•o.1)⟫^2) := by
      rw [← one_mul (‖gr u _‖^2),← osq o,nsq,inn]
      --> ⊢ … = r ^ 2 * (((↑o).ofLp 0 ^ 2 + (↑o).ofLp 1 ^ 2 + (↑o).ofLp 2 ^ 2) * ((gr u (r • ↑o)).ofLp 0 ^ 2 + (gr u (r • ↑o)).ofLp 1 ^ 2 + (gr u (r • ↑o)).ofLp 2 ^ 2) - ((↑o).ofLp 0 * (gr u (r • ↑o)).ofLp 0 + (↑o).ofLp 1 * (gr u (r • ↑o)).ofLp 1 + (↑o).ofLp 2 * (gr u (r • ↑o)).ofLp 2) ^ 2)
      simp [LL,pd,gr,Fin.sum_univ_three,fderiv_sub_const,fderiv_comp_smul]; ring
    simp only [q] at p
    --> p : … ≤ ∫ (o : ↑Sph), r ^ 2 * (‖gr u (r • ↑o)‖ ^ 2 - ⟪↑o, gr u (r • ↑o)⟫ ^ 2) ∂sg
    obtain ⟨x,y,z,k⟩ : ∃ x y:ℝ, x*f r+y*f' r = -2*fm i (Ch i) r (f r) (f' r) ∧ ∀ o, W i r o = fm i (Ch i) r (u (r•o.1)) ⟪o.1,gr u (r•o.1)⟫+2*tlo i*(u (r•o.1)-f r)^2+x*u (r•o.1)+y*⟪o.1,gr u (r•o.1)⟫+fm i (Ch i) r (f r) (f' r) :=
      ⟨-2*((Ch i-ep i)*f r+(Bh i*tf i-ep i*r)*f' r),-2*(Ah i*tf i^2*f' r+(Bh i*tf i-ep i*r)*f r),by unfold fm; ring,fun o => by unfold W fm Cv; /-> o : ↑Sph  ⊢ (long) -/ ring⟩
    simp only [k]
    --> ⊢ … + ∫ (o : ↑Sph), fm i (Ch i) r (u (r • ↑o)) ⟪↑o, gr u (r • ↑o)⟫ + 2 * tlo i * (u (r • ↑o) - f r) ^ 2 + x * u (r • ↑o) + y * ⟪↑o, gr u (r • ↑o)⟫ + fm i (Ch i) r (f r) (f' r) ∂sg ≤ …
    repeat rw [integral_add si si]
    --> ⊢ … + (∫ (a : ↑Sph), fm i (Ch i) r (u (r • ↑a)) ⟪↑a, gr u (r • ↑a)⟫ ∂sg + ∫ (a : ↑Sph), 2 * tlo i * (u (r • ↑a) - f r) ^ 2 ∂sg + ∫ (a : ↑Sph), x * u (r • ↑a) ∂sg + ∫ (a : ↑Sph), y * ⟪↑a, gr u (r • ↑a)⟫ ∂sg + ∫ (a : ↑Sph), fm i (Ch i) r (f r) (f' r) ∂sg) ≤ …
    rw [integral_add si si] at l
    --> l : ∫ (a : ↑Sph), fm i (Ch i) r (u (r • ↑a)) ⟪↑a, gr u (r • ↑a)⟫ ∂sg + ∫ (a : ↑Sph), tlo i * (r ^ 2 * (‖gr u (r • ↑a)‖ ^ 2 - ⟪↑a, gr u (r • ↑a)⟫ ^ 2)) ∂sg ≤ …
    simp only [integral_const_mul,e,e'] at l p ⊢
    --> l : … + tlo i * (r ^ 2 * ∫ (a : ↑Sph), ‖gr u (r • ↑a)‖ ^ 2 - ⟪↑a, gr u (r • ↑a)⟫ ^ 2 ∂sg) ≤ r ^ 2 * ∫ (a : ↑Sph), T (r • ↑a) ∂sg
    --> p : … ≤ r ^ 2 * ∫ (a : ↑Sph), ‖gr u (r • ↑a)‖ ^ 2 - ⟪↑a, gr u (r • ↑a)⟫ ^ 2 ∂sg
    --> ⊢ … + (… + 2 * tlo i * ∫ (a : ↑Sph), (u (r • ↑a) - f r) ^ 2 ∂sg + x * (4 * Real.pi * f r) + y * (4 * Real.pi * f' r) + …) ≤ …
    rw [integral_const,sg_univ,smul_eq_mul]
    --> ⊢ … + (… + 4 * Real.pi * fm i (Ch i) r (f r) (f' r)) ≤ …
    linear_combination l+mul_le_mul_of_nonneg_left p (tlo0 H hi)+4*Real.pi*z
  have s := Finset.sum_le_sum key
  --> s : ∑ i ∈ Finset.range (48 * nc), ((4 * Real.pi * ∫ (r : ℝ) in tf i..tf (i + 1), fm i (Ch i) r (f r) (f' r)) + ∫ (r : ℝ) in tf i..tf (i + 1), ∫ (o : ↑Sph), W i r o ∂sg) ≤ ∑ i ∈ Finset.range (48 * nc), ∫ (r : ℝ) in tf i..tf (i + 1), r ^ 2 * ∫ (o : ↑Sph), T (r • ↑o) ∂sg
  rw [Finset.sum_add_distrib,← Finset.mul_sum] at s
  --> s : (4 * Real.pi * ∑ i ∈ Finset.range (48 * nc), …) + ∑ x ∈ Finset.range (48 * nc), ∫ (r : ℝ) in tf x..tf (x + 1), ∫ (o : ↑Sph), W x r o ∂sg ≤ …
  have o : 0 ≤ ∫ r in Ioi (tf (48*nc)), r^2*∫ o, T (r•o.1) ∂sg := setIntegral_nonneg measurableSet_Ioi fun r hr => mul_nonneg (sq_nonneg _) (integral_nonneg fun o => out _ (by rwa [nrm_smul _ ((G.nn le_rfl).trans (le_of_lt hr))]))
  simp only [eg,mul_pow,← Finset.mul_sum]
  --> ⊢ 0 ≤ (∫ (y : Space), T y) + 4 ^ 2 * Real.pi ^ 2 * ∑ i ∈ Finset.range 4, II f (48 * nc) i ^ 2
  linarith [mul_le_mul_of_nonneg_left (rad0 H d c') Real.pi_pos.le]
end
open Numerics
lemma le_mx {a b x y z:ℝ} (h : a ≤ x) (k : x ≤ b) (x0 : 0 ≤ x) (l : y ≤ z) : x*y ≤ mx a b z := by
  rcases le_total 0 z with c|c
  --> c : 0 ≤ z
  · exact le_max_of_le_right (by nlinarith)
  --> c : z ≤ 0
  · exact le_max_of_le_left (by nlinarith)
lemma mn_le {a b x y z:ℝ} (h : a ≤ x) (k : x ≤ b) (x0 : 0 ≤ x) (l : z ≤ y) : mn a b z ≤ x*y := by
  rcases le_total 0 z with c|c
  --> c : 0 ≤ z
  · exact min_le_of_left_le (by nlinarith)
  --> c : z ≤ 0
  · exact min_le_of_right_le (by nlinarith)
lemma tp_c (T:ℝ) (k:ℕ) : Continuous fun q:ℝ => if q ≤ T then (T-q)^(k+1) else 0 :=
  Continuous.if_le (by fun_prop) (by fun_prop) (by fun_prop) (by fun_prop) (by simp)
lemma Sp_c (s k) : Continuous (Sp s (k+1)) := continuous_finset_sum _ fun _ _ => continuous_const.mul (tp_c _ _)
lemma Sp_d (s k:ℕ) (q) : HasDerivAt (Sp s (k+2)) (-((k:ℝ)+2)*Sp s (k+1) q) q := by
  have a (T:ℝ) : HasDerivAt (fun q:ℝ => if q ≤ T then (T-q)^(k+2) else 0) (-((k:ℝ)+2)*if q ≤ T then (T-q)^(k+1) else 0) q := by
    refine hasDerivAt_of_hasDerivAt_of_ne' (x := T) (g := fun q => -((k:ℝ)+2)*if q ≤ T then (T-q)^(k+1) else 0) (fun y n => ?_) (tp_c T _).continuousAt (continuous_const.mul (tp_c T k)).continuousAt q
    --> y : ℝ;  n : y ≠ T
    --> ⊢ HasDerivAt (fun q => if q ≤ T then (T - q) ^ (k + 1 + 1) else 0) (-(↑k + 2) * if y ≤ T then (T - y) ^ (k + 1) else 0) y
    rcases n.lt_or_gt with n|n
    --> n : y < T
    · refine ((((hasDerivAt_id' y).const_sub T).fun_pow (k+2)).congr_deriv (by simp [n.le]; ring)).congr_of_eventuallyEq ?_
      --> ⊢ (fun q => if q ≤ T then (T - q) ^ (k + 1 + 1) else 0) =ᶠ[𝓝 y] fun i => (T - i) ^ (k + 2)
      filter_upwards [eventually_le_nhds n] with z h; /-> z : ℝ;  h : z ≤ T  ⊢ (if z ≤ T then (T - z) ^ (k + 1 + 1) else 0) = (T - z) ^ (k + 2) -/ simp [h]
    --> n : T < y
    · refine ((hasDerivAt_const y (0:ℝ)).congr_deriv (by simp [n.not_ge])).congr_of_eventuallyEq ?_
      --> ⊢ (fun q => if q ≤ T then (T - q) ^ (k + 1 + 1) else 0) =ᶠ[𝓝 y] fun x => 0
      filter_upwards [eventually_gt_nhds n] with z h; /-> z : ℝ;  h : T < z  ⊢ (if z ≤ T then (T - z) ^ (k + 1 + 1) else 0) = 0 -/ simp [h.not_ge]
  exact (HasDerivAt.fun_sum (u := Finset.range nk) fun j _ => (a (kn j^2)).const_mul (co s j)).congr_deriv (by rw [Sp,Finset.mul_sum]; /-> ⊢ ∑ i ∈ Finset.range nk, co s i * (-(↑k + 2) * if q ≤ kn i ^ 2 then (kn i ^ 2 - q) ^ (k + 1) else 0) = ∑ i ∈ Finset.range nk, -(↑k + 2) * (co s i * if q ≤ kn i ^ 2 then (kn i ^ 2 - q) ^ (k + 1) else 0) -/ exact Finset.sum_congr rfl fun _ _ => mul_left_comm _ _ _)
lemma Sp_cd (s k) : ContDiff ℝ 1 (Sp s (k+2)) := contDiff_one_iff_deriv.2 ⟨fun q => (Sp_d s k q).differentiableAt,by
  --> ⊢ Continuous (deriv (Sp s (k + 2)))
  rw [funext fun q => (Sp_d s k q).deriv]; /-> ⊢ Continuous fun q => -(↑k + 2) * Sp s (k + 1) q -/ exact continuous_const.mul (Sp_c s k)⟩
lemma encl {a b r:ℝ} (a0 : 0 ≤ a) (m : r ∈ Ioc a b) (al : ∀ j < nk, kn j^2 ≤ a^2 ∨ b^2 ≤ kn j^2) (s k) : lo s k a b ≤ Sp s k (r^2) ∧ Sp s k (r^2) ≤ hi s k a b := by
  have q0 : a^2 < r^2 := by nlinarith [m.1]
  have q1 : r^2 ≤ b^2 := by nlinarith [m.1,m.2]
  have e : Sp s k (r^2) = ∑ m ∈ Finset.range (k+1), (b^2-r^2)^m*(k.choose m*Sp s (k-m) (b^2)) := by
    simp only [Sp,Finset.mul_sum]; rw [Finset.sum_comm]; refine Finset.sum_congr rfl fun j h => ?_
    --> j : ℕ;  h : j ∈ Finset.range nk
    --> ⊢ (co s j * if r ^ 2 ≤ kn j ^ 2 then (kn j ^ 2 - r ^ 2) ^ k else 0) = ∑ x ∈ Finset.range (k + 1), (b ^ 2 - r ^ 2) ^ x * (↑(k.choose x) * (co s j * if b ^ 2 ≤ kn j ^ 2 then (kn j ^ 2 - b ^ 2) ^ (k - x) else 0))
    rcases al j (Finset.mem_range.1 h) with h|h
    --> h : kn j ^ 2 ≤ a ^ 2
    · simp [(h.trans_lt q0).not_ge,((h.trans_lt q0).trans_le q1).not_ge]
    --> h : b ^ 2 ≤ kn j ^ 2
    · simp only [if_pos h,if_pos (q1.trans h)]
      --> ⊢ co s j * (kn j ^ 2 - r ^ 2) ^ k = ∑ x ∈ Finset.range (k + 1), (b ^ 2 - r ^ 2) ^ x * (↑(k.choose x) * (co s j * (kn j ^ 2 - b ^ 2) ^ (k - x)))
      rw [show kn j^2-r^2 = (b^2-r^2)+(kn j^2-b^2) by ring,add_pow,Finset.mul_sum]; /-> ⊢ ∑ i ∈ Finset.range (k + 1), co s j * ((b ^ 2 - r ^ 2) ^ i * (kn j ^ 2 - b ^ 2) ^ (k - i) * ↑(k.choose i)) = … -/ exact Finset.sum_congr rfl fun _ _ => by ring
  rw [e,Finset.sum_range_succ',add_comm]
  --> ⊢ lo s k a b ≤ (b ^ 2 - r ^ 2) ^ 0 * (↑(k.choose 0) * Sp s (k - 0) (b ^ 2)) + ∑ k_1 ∈ Finset.range k, (b ^ 2 - r ^ 2) ^ (k_1 + 1) * (↑(k.choose (k_1 + 1)) * Sp s (k - (k_1 + 1)) (b ^ 2)) ∧ (b ^ 2 - r ^ 2) ^ 0 * (↑(k.choose 0) * Sp s (k - 0) (b ^ 2)) + ∑ k_1 ∈ Finset.range k, (b ^ 2 - r ^ 2) ^ (k_1 + 1) * (↑(k.choose (k_1 + 1)) * Sp s (k - (k_1 + 1)) (b ^ 2)) ≤ hi s k a b
  simp only [pow_zero,Nat.choose_zero_right,Nat.cast_one,one_mul,Nat.sub_zero,lo,hi,add_le_add_iff_left]
  --> ⊢ ∑ m ∈ Finset.range k, min 0 ((b ^ 2 - a ^ 2) ^ (m + 1) * (↑(k.choose (m + 1)) * Sp s (k - (m + 1)) (b ^ 2))) ≤ … ∧ … ≤ ∑ m ∈ Finset.range k, max 0 ((b ^ 2 - a ^ 2) ^ (m + 1) * (↑(k.choose (m + 1)) * Sp s (k - (m + 1)) (b ^ 2)))
  have p (m:ℕ) := pow_nonneg (sub_nonneg.2 q1) (m+1)
  --> p : ∀ (m : ℕ), 0 ≤ (b ^ 2 - r ^ 2) ^ (m + 1)
  have l (m:ℕ) := pow_le_pow_left₀ (sub_nonneg.2 q1) (sub_le_sub_left q0.le (b^2)) (m+1)
  --> l : ∀ (m : ℕ), (b ^ 2 - r ^ 2) ^ (m + 1) ≤ (b ^ 2 - a ^ 2) ^ (m + 1)
  constructor <;> refine Finset.sum_le_sum fun m _ => ?_
  --> m : ℕ;  x✝ : m ∈ Finset.range k  ⊢ … ≤ (b ^ 2 - r ^ 2) ^ (m + 1) * …
  · exact le_trans (by simp only [mn,zero_mul]; rfl) (mn_le (p m) (l m) (p m) le_rfl)
  --> m : ℕ;  x✝ : m ∈ Finset.range k  ⊢ (b ^ 2 - r ^ 2) ^ (m + 1) * … ≤ …
  · exact (le_mx (p m) (l m) (p m) le_rfl).trans (by simp only [mx,zero_mul]; /-> ⊢ … ≤ max 0 ((b ^ 2 - a ^ 2) ^ (m + 1) * (↑(k.choose (m + 1)) * Sp s (k - (m + 1)) (b ^ 2))) -/ rfl)
def Ff (y:Space) := Sp 0 3 (‖y‖^2)•y
def Ww (y:Space) := Sp 1 3 (‖y‖^2)
def KK (x y:Space) := (Ww x+Ww y)/‖x-y‖+⟪x-y,Ff x-Ff y⟫/‖x-y‖^3
lemma KK_s (x y) : KK x y = KK y x := by rw [KK,KK,← neg_sub y x,← neg_sub (Ff y),inner_neg_neg,norm_neg,add_comm (Ww x)]
def Rv (k:ℕ) : Space := !₂[Rx k,Ry k,Rz k]
lemma Rv_n (k) : ‖Rv k‖ = Rn k := by rw [← Real.sqrt_sq (norm_nonneg _),nsq]; /-> ⊢ √((Rv k).ofLp 0 ^ 2 + (Rv k).ofLp 1 ^ 2 + (Rv k).ofLp 2 ^ 2) = Rn k -/ rfl
def xt (y:Space) := ∑ k ∈ Finset.range 10, Zn k*KK y (Rv k)
lemma Zn0 (k) : 0 ≤ Zn k := by unfold Zn; /-> ⊢ 0 ≤ ↑(if k < 2 then 6 else if k = 2 then 7 else 1) -/ split_ifs <;> simp
def Va (r:ℝ) := if r < 0.0000571 then 1/r-(3*0.0000571^2-r^2)/(2*0.0000571^3) else 0
def Ob (y:Space) (u:ℝ) (v:Space) := (Sp 0 3 (‖y‖^2)+Sp 1 3 (‖y‖^2)/2)*‖v‖^2-6*Sp 0 2 (‖y‖^2)*⟪y,v⟫^2+(12*‖y‖^2*Sp 0 1 (‖y‖^2)-15*Sp 0 2 (‖y‖^2)-3*Sp 1 2 (‖y‖^2))*⟪y,v⟫*u
def Tot (y:Space) (u:ℝ) (v:Space) := Ob y u v+0.000001*‖v‖^2+cz*u^2-8*(Sp 0 3 (‖y‖^2)+Sp 1 3 (‖y‖^2))*(1/‖y‖*u^2)+stp tc nc pe ‖y‖*u^2-1533549461*(Va ‖y‖*u^2)
def YY (b:ℕ) (o:Sph) := Yf b (o.1 0) (o.1 1) (o.1 2)
def ft (J:ℕ) (o:Sph) (p:ℕ×ℕ) := if J < nc then gf (lv p.1) J p.2*YY p.1 o else 0
def FS := Finset.range 13 ×ˢ Finset.range na
lemma ft_k {i j} (a : i < nc) (b : j < nc) (o p:Sph) : ∑ s ∈ FS, ft i o s*ft j p s = Gk 0 i j+Gk 1 i j*⟪o.1,p.1⟫+Gk 2 i j*(⟪o.1,p.1⟫^2-1/3) := by
  simp only [FS,Finset.sum_product_right,Gk,Finset.sum_mul,← Finset.sum_add_distrib]
  --> ⊢ ∑ y ∈ Finset.range na, ∑ x ∈ Finset.range 13, ft i o (x, y) * ft j p (x, y) = ∑ x ∈ Finset.range na, (gf 0 i x * gf 0 j x + gf 1 i x * gf 1 j x * ⟪↑o, ↑p⟫ + gf 2 i x * gf 2 j x * (⟪↑o, ↑p⟫ ^ 2 - 1 / 3))
  refine Finset.sum_congr rfl fun x _ => ?_
  --> x : ℕ;  x✝ : x ∈ Finset.range na
  --> ⊢ ∑ x_1 ∈ Finset.range 13, ft i o (x_1, x) * ft j p (x_1, x) = … + …
  simp [Finset.sum_range_succ,ft,a,b,lv,YY,Yf,sel,dl,inn]
  linear_combination (-gf 2 i x*gf 2 j x/3)*(osq o+osq p)
def sgm (a b:ℝ) := ∫ t in (0:ℝ)..1, 3*Sp 0 2 (a*(1-t)+b*t)
lemma sgm_e (a b) : (b-a)*sgm a b = Sp 0 3 a-Sp 0 3 b := by
  have : Continuous (Sp 0 2) := Sp_c 0 1
  rw [sgm,← intervalIntegral.integral_const_mul,intervalIntegral.integral_eq_sub_of_hasDerivAt (f := fun t => -Sp 0 3 (a*(1-t)+b*t))]
  --> ⊢ -Sp 0 3 (a * (1 - 1) + b * 1) - -Sp 0 3 (a * (1 - 0) + b * 0) = Sp 0 3 a - Sp 0 3 b
  · simp; /-> ⊢ -Sp 0 3 b + Sp 0 3 a = Sp 0 3 a - Sp 0 3 b -/ ring
  --> ⊢ ∀ x ∈ uIcc 0 1, HasDerivAt (fun t => -Sp 0 3 (a * (1 - t) + b * t)) ((b - a) * (3 * Sp 0 2 (a * (1 - x) + b * x))) x
  · intro t _
    --> t : ℝ;  a✝ : t ∈ uIcc 0 1
    --> ⊢ HasDerivAt (fun t => -Sp 0 3 (a * (1 - t) + b * t)) ((b - a) * (3 * Sp 0 2 (a * (1 - t) + b * t))) t
    exact ((Sp_d 0 1 _).comp t ((((hasDerivAt_id' t).const_sub 1).const_mul a).fun_add ((hasDerivAt_id' t).const_mul b))).neg.congr_deriv (by norm_num; /-> ⊢ 3 * Sp 0 2 (a * (1 - t) + b * t) * (-a + b) = (b - a) * (3 * Sp 0 2 (a * (1 - t) + b * t)) -/ ring)
  --> ⊢ IntervalIntegrable (fun x => (b - a) * (3 * Sp 0 2 (a * (1 - x) + b * x))) volume 0 1
  · exact Continuous.intervalIntegrable (by fun_prop) _ _
lemma box (n0 : 0 < nb) (x:ℝ) (h : |x| ≤ 1) : ∃ i < nb, |x-bc i| ≤ 1/nb := by
  have p : (0:ℝ) < nb := by simpa
  obtain ⟨a,b⟩ := abs_le.1 h
  --> a : -1 ≤ x;  b : x ≤ 1
  rcases a.eq_or_lt with rfl|a
  --> h : |(-1)| ≤ 1;  a : -1 ≤ -1;  b : -1 ≤ 1  ⊢ ∃ i < nb, |-1 - bc i| ≤ 1 / ↑nb
  · exact ⟨0,n0,by rw [show -1-bc 0 = -(1/nb:ℝ) by simp [bc]; ring]; /-> ⊢ |(-(1 / ↑nb))| ≤ 1 / ↑nb -/ simp⟩
  --> a : -1 < x
  have g : Grid (fun i => 2*(i:ℝ)/nb) nb := ⟨by simp,fun i _ => by gcongr; /-> i : ℕ;  x✝ : i < nb  ⊢ i < i + 1 -/ simp⟩
  obtain ⟨i,h,c,d⟩ := g.ex (r := x+1) (by linarith) (by field_simp; /-> ⊢ x + 1 ≤ 2 -/ linarith)
  --> i : ℕ;  h : i < nb;  c : 2 * ↑i / ↑nb < x + 1;  d : x + 1 ≤ 2 * ↑(i + 1) / ↑nb
  refine ⟨i,h,abs_le.2 ⟨?_,?_⟩⟩ <;> unfold bc <;> push_cast at * 
  --> d : x + 1 ≤ 2 * (↑i + 1) / ↑nb  ⊢ -(1 / ↑nb) ≤ x - ((2 * ↑i + 1) / ↑nb - 1)
  · linear_combination c
  --> d : x + 1 ≤ 2 * (↑i + 1) / ↑nb  ⊢ x - ((2 * ↑i + 1) / ↑nb - 1) ≤ 1 / ↑nb
  · linear_combination d
lemma dsq (r:ℝ) (o:Sph) (R:Space) : ‖r•o.1-R‖^2 = r^2+‖R‖^2-2*(r*⟪o.1,R⟫) := by
  simp [norm_sub_sq_real,norm_smul,real_inner_smul_left]; /-> ⊢ r ^ 2 - 2 * (r * ⟪↑o, R⟫) + ‖R‖ ^ 2 = r ^ 2 + ‖R‖ ^ 2 - 2 * (r * ⟪↑o, R⟫) -/ ring
lemma oo (o:Sph) : ⟪o.1,o.1⟫ = 1 := by simp
section
variable (H : Facts)
include H
lemma Sp_o (s k) {r} (h : tc nc < r) : Sp s k (r^2) = 0 := Finset.sum_eq_zero fun j hj => by
  --> ⊢ (co s j * if r ^ 2 ≤ kn j ^ 2 then (kn j ^ 2 - r ^ 2) ^ k else 0) = 0
  rw [if_neg,mul_zero]; /-> ⊢ ¬r ^ 2 ≤ kn j ^ 2 -/ nlinarith [H.1.2.2.2.2.2 j (Finset.mem_range.1 hj),(gC H).nn le_rfl]
lemma encC {i r} (h : i < nc) (m : r ∈ Ioc (tc i) (tc (i+1))) (s) : cl s i ≤ Sp s 3 (r^2) ∧ Sp s 3 (r^2) ≤ cu s i := encl ((gC H).nn h.le) m (H.2.2.1 i h).2.2.2.2 s 3
lemma Sp_nn {q:ℝ} (h : 0 ≤ q) : 0 ≤ Sp 1 3 q ∧ 0 ≤ Sp 0 1 q := by
  have c := (isClosed_le (continuous_const (y := (0:ℝ))) (Sp_c 1 2)).inter (isClosed_le (continuous_const (y := (0:ℝ))) (Sp_c 0 0))
  --> c : IsClosed ({b | 0 ≤ Sp 1 (2 + 1) b} ∩ {b | 0 ≤ Sp 0 (0 + 1) b})
  refine (c.closure_subset_iff (s := Ioi 0)).2 (fun q h => ?_) (by simpa using h)
  --> h✝ : 0 ≤ q✝;  h : q ∈ Ioi 0  ⊢ q ∈ {b | 0 ≤ Sp 1 (2 + 1) b} ∩ {b | 0 ≤ Sp 0 (0 + 1) b}
  obtain ⟨r,r0,rfl⟩ : ∃ r:ℝ, 0 < r ∧ r^2 = q := ⟨_,Real.sqrt_pos.2 h,Real.sq_sqrt (le_of_lt h)⟩
  --> ⊢ r ^ 2 ∈ {b | 0 ≤ Sp 1 (2 + 1) b} ∩ {b | 0 ≤ Sp 0 (0 + 1) b}
  rcases lt_or_ge (tc nc) r with b|b
  --> b : tc nc < r
  · simp [Sp_o H _ _ b]
  --> b : r ≤ tc nc
  obtain ⟨i,h,m⟩ := (gC H).ex r0 b
  --> i : ℕ;  h : i < nc;  m : r ∈ Ioc (tc i) (tc (i + 1))
  obtain ⟨_,a,b,_,c⟩ := H.2.2.1 i h
  --> left✝¹ : 0 ≤ cl 0 i;  a : 0 ≤ cl 1 i;  b : 0 ≤ lo 0 1 (tc i) (tc (i + 1))
  --> left✝ : cu 0 i * tc (i + 1) ≤ cl 1 i * (tc nc - tc (i + 1))
  --> c : ∀ j < nk, kn j ^ 2 ≤ tc i ^ 2 ∨ tc (i + 1) ^ 2 ≤ kn j ^ 2
  exact ⟨a.trans (encC H h m 1).1,b.trans (encl ((gC H).nn h.le) m c 0 1).1⟩
lemma sgm_m {a b c d:ℝ} (a0 : 0 ≤ a) (b0 : 0 ≤ b) (h : a ≤ c) (k : b ≤ d) : sgm (c^2) (d^2) ≤ sgm (a^2) (b^2) := by
  have : Continuous (Sp 0 2) := Sp_c 0 1
  have an : AntitoneOn (Sp 0 2) (Ici 0) := antitoneOn_of_hasDerivWithinAt_nonpos (convex_Ici _) this.continuousOn (fun q _ => (Sp_d 0 0 q).hasDerivWithinAt) fun q h => by simpa using (Sp_nn H (interior_subset h)).2
  refine intervalIntegral.integral_mono_on zero_le_one (Continuous.intervalIntegrable (by fun_prop) _ _) (Continuous.intervalIntegrable (by fun_prop) _ _) fun t m => ?_
  --> t : ℝ;  m : t ∈ Icc 0 1
  --> ⊢ 3 * Sp 0 2 (c ^ 2 * (1 - t) + d ^ 2 * t) ≤ 3 * Sp 0 2 (a ^ 2 * (1 - t) + b ^ 2 * t)
  have := m.1; have := sub_nonneg.2 m.2
  --> this✝ : 0 ≤ t;  this : 0 ≤ 1 - t
  exact mul_le_mul_of_nonneg_left (an (mem_Ici.2 (by positivity)) (mem_Ici.2 (by positivity)) (by gcongr)) (by simp)
lemma sig_e {i j} (h : i ≤ j) (k : j ≤ nc) : sig i j = sgm (tc i^2) (tc j^2) := by
  unfold sig pc; split_ifs with e
  --> e : i = j  ⊢ 3 * Sp 0 2 (tc i ^ 2) = sgm (tc i ^ 2) (tc j ^ 2)
  · simp [e,sgm,← mul_add]
  --> e : ¬i = j
  --> ⊢ (Sp 0 3 (tc i ^ 2) - Sp 0 3 (tc j ^ 2)) / (tc j ^ 2 - tc i ^ 2) = sgm (tc i ^ 2) (tc j ^ 2)
  have := ((gC H).s i (by omega)).trans_le ((gC H).le (j := j) (by omega) k)
  --> this : tc i < tc j
  rw [← sgm_e,mul_div_cancel_left₀]; /-> ⊢ tc j ^ 2 - tc i ^ 2 ≠ 0 -/ nlinarith [(gC H).nn (h.trans k)]
lemma Tot_o (y u v) (h : tc nc < ‖y‖) : 0 ≤ Tot y u v := by
  have := H.1.2.2.2.2.1
  --> this : 0 ≤ cz
  have a : (0.0000571:ℝ) < tc nc := by have := H.2.2.2.2.2.2.2.2.2.2; /-> this : 571e-7 < tc nc ∧ True -/ linarith
  simp [Tot,Ob,Sp_o H _ _ h,(gC H).out h,Va,(a.trans h).not_gt]; /-> ⊢ 0 ≤ 1e-6 * ‖v‖ ^ 2 + cz * u ^ 2 -/ positivity
lemma Tot_i {i r} (h : i < 48*nc) (m : r ∈ Ioc (tf i) (tf (i+1))) (o:Sph) (u v) : fm i (Ch i) r u ⟪o.1,v⟫+tlo i*(r^2*(‖v‖^2-⟪o.1,v⟫^2)) ≤ r^2*Tot (r•o.1) u v := by
  have G := gF H
  --> G : Grid tf (48 * nc)
  have a0 := G.nn h.le; have r0 := a0.trans_lt m.1; have r1 := m.1.le; have r2 := m.2
  --> a0 : 0 ≤ tf i;  r0 : 0 < r;  r1 : tf i ≤ r;  r2 : r ≤ tf (i + 1)
  have E := encl a0 m (H.2.1 i h).2
  --> E : ∀ (s k : ℕ), lo s k (tf i) (tf (i + 1)) ≤ Sp s k (r ^ 2) ∧ Sp s k (r ^ 2) ≤ hi s k (tf i) (tf (i + 1))
  have q0 := pow_le_pow_left₀ a0 r1 2; have q1 := pow_le_pow_left₀ r0.le r2 2
  --> q0 : tf i ^ 2 ≤ r ^ 2;  q1 : r ^ 2 ≤ tf (i + 1) ^ 2
  have U {y z} := le_mx (y := y) (z := z) q0 q1 (sq_nonneg r)
  --> U : ∀ {y z : ℝ}, y ≤ z → r ^ 2 * y ≤ mx (tf i ^ 2) (tf (i + 1) ^ 2) z
  have L {y z} := mn_le (y := y) (z := z) q0 q1 (sq_nonneg r)
  --> L : ∀ {y z : ℝ}, z ≤ y → mn (tf i ^ 2) (tf (i + 1) ^ 2) z ≤ r ^ 2 * y
  obtain ⟨A0,A1,D,_⟩ := H.2.2.2.1 i h
  --> A0 : 0 ≤ Ah i;  A1 : 0 < dA i;  D : dB i ^ 2 ≤ dA i * dC i
  --> right✝ : 0 ≤ tlo i ∧ 0 ≤ At i ∧ At i ≤ Ah i * tf i ^ 2 ∧ 0 ≤ At i / hh i + Ch i * hh i
  have va : r^2*Va r ≤ vhi (tf i) (tf (i+1)) := by
    have b0 := r0.trans_le r2
    --> b0 : 0 < tf (i + 1)
    rw [show vhi (tf i) (tf (i+1)) = if tf i < 0.0000571 then tf (i+1)*(1-tf i/0.0000571)^2*(1+tf (i+1)/0.0000571/2) else 0 by norm_num [vhi]]
    --> ⊢ r ^ 2 * Va r ≤ if tf i < 571e-7 then tf (i + 1) * (1 - tf i / 571e-7) ^ 2 * (1 + tf (i + 1) / 571e-7 / 2) else 0
    unfold Va; split_ifs with a b
    --> a : r < 571e-7;  b : tf i < 571e-7
    --> ⊢ r ^ 2 * (1 / r - (3 * 571e-7 ^ 2 - r ^ 2) / (2 * 571e-7 ^ 3)) ≤ …
    · have : 0 ≤ 1-r/0.0000571 := by norm_num at a ⊢; /-> a : r < 571 / 10000000  ⊢ r / (571 / 10000000) ≤ 1 -/ linarith
      trans r*(1-r/0.0000571)^2*(1+r/0.0000571/2)
      --> ⊢ … ≤ r * (1 - r / 571e-7) ^ 2 * (1 + r / 571e-7 / 2)
      · apply le_of_eq; field_simp; /-> ⊢ 571e-7 ^ 3 * 2 - r * (3 * 571e-7 ^ 2 - r ^ 2) = (571e-7 - r) ^ 2 * (571e-7 * 2 + r) -/ ring
      --> ⊢ r * (1 - r / 571e-7) ^ 2 * (1 + r / 571e-7 / 2) ≤ …
      · gcongr
    --> a : r < 571e-7;  b : ¬tf i < 571e-7
    --> ⊢ r ^ 2 * (1 / r - (3 * 571e-7 ^ 2 - r ^ 2) / (2 * 571e-7 ^ 3)) ≤ 0
    · linarith
    --> a : ¬r < 571e-7;  h✝ : tf i < 571e-7
    --> ⊢ r ^ 2 * 0 ≤ tf (i + 1) * (1 - tf i / 571e-7) ^ 2 * (1 + tf (i + 1) / 571e-7 / 2)
    · rw [mul_zero]; /-> ⊢ 0 ≤ tf (i + 1) * (1 - tf i / 571e-7) ^ 2 * (1 + tf (i + 1) / 571e-7 / 2) -/ positivity
    --> a : ¬r < 571e-7;  h✝ : ¬tf i < 571e-7  ⊢ r ^ 2 * 0 ≤ 0
    · simp
  obtain ⟨β,eb⟩ : ∃ β, β = r^2*((12*(r^2*Sp 0 1 (r^2))-15*Sp 0 2 (r^2)-3*Sp 1 2 (r^2))/2) := ⟨_,rfl⟩
  have b0 : blo (tf i) (tf (i+1)) ≤ β := eb ▸ L (by linarith only [L (E 0 1).1,(E 0 2).2,(E 1 2).2])
  have b1 : β ≤ bhi (tf i) (tf (i+1)) := eb ▸ U (by linarith only [U (E 0 1).2,(E 0 2).1,(E 1 2).1])
  have t0 : tf i/tf (i+1) ≤ tf i/r := by gcongr
  have t1 := (div_le_one r0).2 r1
  --> t1 : tf i / r ≤ 1
  have db : (β+ep i-tf i/r*Bh i)^2 ≤ dB i^2 := sq_le_sq' (neg_le.2 (le_max_of_le_right (by linarith only [b0,le_mx t0 t1 (by positivity) (le_refl (Bh i))]))) (le_max_of_le_left (by linarith only [b1,mn_le t0 t1 (by positivity) (le_refl (Bh i))]))
  have cs : 0 ≤ ‖v‖^2-⟪o.1,v⟫^2 := sub_nonneg.2 (sq_le_sq.2 (by simpa using abs_real_inner_le_norm o.1 v))
  simp only [Tot,Ob,nrm_smul _ r0.le,real_inner_smul_left]
  --> ⊢ … ≤ r ^ 2 * ((Sp 0 3 (r ^ 2) + Sp 1 3 (r ^ 2) / 2) * ‖v‖ ^ 2 - 6 * Sp 0 2 (r ^ 2) * (r * ⟪↑o, v⟫) ^ 2 + (12 * r ^ 2 * Sp 0 1 (r ^ 2) - 15 * Sp 0 2 (r ^ 2) - 3 * Sp 1 2 (r ^ 2)) * (r * ⟪↑o, v⟫) * u + 1e-6 * ‖v‖ ^ 2 + cz * u ^ 2 - 8 * (Sp 0 3 (r ^ 2) + Sp 1 3 (r ^ 2)) * (1 / r * u ^ 2) + stp tc nc pe r * u ^ 2 - 1533549461 * (Va r * u ^ 2))
  rw [(gC H).val (i := i/48) (by omega) ⟨(G.le (by omega) h.le).trans_lt m.1,r2.trans (G.le (by omega) (by omega))⟩]
  --> ⊢ … ≤ r ^ 2 * (… + pe (i / 48) * u ^ 2 - 1533549461 * (Va r * u ^ 2))
  generalize ⟪o.1,v⟫ = Y at *
  --> Y : ℝ;  cs : 0 ≤ ‖v‖ ^ 2 - Y ^ 2
  --> ⊢ fm i (Ch i) r u Y + tlo i * (r ^ 2 * (‖v‖ ^ 2 - Y ^ 2)) ≤ r ^ 2 * (… - 6 * Sp 0 2 (r ^ 2) * (r * Y) ^ 2 + … * (r * Y) * u + 1e-6 * ‖v‖ ^ 2 + cz * u ^ 2 - … + pe (i / 48) * u ^ 2 - 1533549461 * (Va r * u ^ 2))
  have k : 0 ≤ dA i*(r*Y)^2+2*(β+ep i-tf i/r*Bh i)*(r*Y)*u+dC i*u^2 := nonneg_of_mul_nonneg_right (by
    --> ⊢ 0 ≤ dA i * (dA i * (r * Y) ^ 2 + 2 * (β + ep i - tf i / r * Bh i) * (r * Y) * u + dC i * u ^ 2)
    linear_combination sq_nonneg (dA i*(r*Y)+(β+ep i-tf i/r*Bh i)*u)+mul_le_mul_of_nonneg_right (db.trans D) (sq_nonneg u)) A1
  have ka : dA i ≤ Sp 0 3 (r^2)+Sp 1 3 (r^2)/2-6*(r^2*Sp 0 2 (r^2))+0.000001-Ah i := by unfold dA alo; /-> ⊢ lo 0 3 (tf i) (tf (i + 1)) + lo 1 3 (tf i) (tf (i + 1)) / 2 - 6 * mx (tf i ^ 2) (tf (i + 1) ^ 2) (hi 0 2 (tf i) (tf (i + 1))) + 1e-6 - Ah i ≤ … -/ linarith only [(E 0 3).1,(E 1 3).1,U (E 0 2).2]
  have kc : dC i ≤ r^2*(pe (i/48)+cz)-8*(r*(Sp 0 3 (r^2)+Sp 1 3 (r^2)))-1533549461*(r^2*Va r)+ep i-Ch i := by
    unfold dC glo; /-> ⊢ mn (tf i ^ 2) (tf (i + 1) ^ 2) (pe (i / 48) + cz) - 8 * mx (tf i) (tf (i + 1)) (hi 0 3 (tf i) (tf (i + 1)) + hi 1 3 (tf i) (tf (i + 1))) - 1533549461 * vhi (tf i) (tf (i + 1)) + ep i - Ch i ≤ … -/ linarith only [va,L (le_refl (pe (i/48)+cz)),le_mx r1 r2 r0.le (add_le_add (E 0 3).2 (E 1 3).2)]
  have kt : tlo i ≤ Sp 0 3 (r^2)+Sp 1 3 (r^2)/2 := by unfold tlo; /-> ⊢ lo 0 3 (tf i) (tf (i + 1)) + lo 1 3 (tf i) (tf (i + 1)) / 2 ≤ Sp 0 3 (r ^ 2) + Sp 1 3 (r ^ 2) / 2 -/ linarith only [(E 0 3).1,(E 1 3).1]
  rw [eb] at k; unfold fm
  --> k : 0 ≤ dA i * (r * Y) ^ 2 + 2 * (r ^ 2 * ((12 * (r ^ 2 * Sp 0 1 (r ^ 2)) - 15 * Sp 0 2 (r ^ 2) - 3 * Sp 1 2 (r ^ 2)) / 2) + ep i - tf i / r * Bh i) * (r * Y) * u + dC i * u ^ 2
  --> ⊢ Ah i * tf i ^ 2 * Y ^ 2 + 2 * (Bh i * tf i) * u * Y + Ch i * u ^ 2 - ep i * (u ^ 2 + 2 * r * u * Y) + tlo i * (r ^ 2 * (‖v‖ ^ 2 - Y ^ 2)) ≤ …
  linear_combination mul_le_mul_of_nonneg_left q0 (mul_nonneg A0 (sq_nonneg Y))+(r^2/1000000)*cs+k+(r*Y)^2*ka+u^2*kc+mul_le_mul_of_nonneg_right kt (mul_nonneg (sq_nonneg r) cs)+(8*r*(Sp 0 3 (r^2)+Sp 1 3 (r^2))*u^2-2*tf i*Bh i*Y*u)*mul_inv_cancel₀ r0.ne'
lemma pair_in {i j r s} (ij : i ≤ j) (hj : j < nc) (m : r ∈ Ioc (tc i) (tc (i+1))) (n : s ∈ Ioc (tc j) (tc (j+1))) (rs : r ≤ s) (o p:Sph) (ne : r•o.1 ≠ s•p.1) : ∑ a ∈ FS, ft i o a*ft j p a ≤ KK (r•o.1) (s•p.1) := by
  have h := ij.trans_lt hj
  --> h : i < nc
  have a0 := (gC H).nn h.le; have c0 := (gC H).nn hj.le
  --> a0 : 0 ≤ tc i;  c0 : 0 ≤ tc j
  have r0 := a0.trans_lt m.1; have s0 := c0.trans_lt n.1
  --> r0 : 0 < r;  s0 : 0 < s
  have r1 := m.1.le; have r2 := m.2; have s1 := n.1.le; have s2 := n.2
  --> r1 : tc i ≤ r;  r2 : r ≤ tc (i + 1);  s1 : tc j ≤ s;  s2 : s ≤ tc (j + 1)
  have b0 := r0.trans_le r2; have e0 := s0.trans_le s2
  --> b0 : 0 < tc (i + 1);  e0 : 0 < tc (j + 1)
  obtain ⟨u,hu⟩ : ∃ u, ⟪o.1,p.1⟫ = 1-u := ⟨1-⟪o.1,p.1⟫,by ring⟩
  have cs : |1-u| ≤ 1 := by simpa [hu] using abs_real_inner_le_norm o.1 p.1
  have u0 : 0 ≤ u := by linarith only [(abs_le.1 cs).2]
  obtain ⟨k,hk,k0,k1⟩ : ∃ k < nu, ug k ≤ u ∧ u ≤ ug (k+1) := by
    have n0 := H.1.2.1
    --> n0 : 0 < nu
    have g : Grid ug nu := ⟨by simp [ug],fun i _ => by unfold ug; gcongr; /-> ij : i✝ ≤ j;  m : r ∈ Ioc (tc i✝) (tc (i✝ + 1));  h : i✝ < nc;  a0 : 0 ≤ tc i✝;  r1 : tc i✝ ≤ r;  r2 : r ≤ tc (i✝ + 1);  b0 : 0 < tc (i✝ + 1);  x✝ : i < nu  ⊢ i < i + 1 -/ simp⟩
    rcases u0.eq_or_lt with rfl|a
    --> hu : ⟪↑o, ↑p⟫ = 1 - 0;  cs : |1 - 0| ≤ 1;  u0 : 0 ≤ 0  ⊢ ∃ k < nu, ug k ≤ 0 ∧ 0 ≤ ug (k + 1)
    · exact ⟨0,n0,g.z.le,g.nn n0⟩
    --> a : 0 < u
    obtain ⟨k,a,b⟩ := g.ex a (by simp [ug,n0.ne']; /-> ⊢ u ≤ 2 -/ linarith only [(abs_le.1 cs).1])
    --> k : ℕ;  a : k < nu;  b : u ∈ Ioc (ug k) (ug (k + 1))
    exact ⟨k,a,b.1.le,b.2⟩
  have g0 : 0 ≤ ug k := by unfold ug; /-> ⊢ 0 ≤ 2 * (↑k / ↑nu) ^ 2 -/ positivity
  obtain ⟨z0,f⟩ := H.2.2.2.2.2.2.2.1 j hj i (by omega)
  --> z0 : 0 ≤ sig (i + 1) (j + 1)
  --> f : ∀ k < nu, 0 ≤ pm (tc i) (tc (i + 1)) (tc j) (tc (j + 1)) (ug k) (ug (k + 1)) (cl 1 i + cl 1 j + cl 0 j) (sig (i + 1) (j + 1)) (sig i j) (Gk 0 i j) (Gk 1 i j) (Gk 2 i j)
  have f := f k hk
  --> f : 0 ≤ pm (tc i) (tc (i + 1)) (tc j) (tc (j + 1)) (ug k) (ug (k + 1)) (cl 1 i + cl 1 j + cl 0 j) (sig (i + 1) (j + 1)) (sig i j) (Gk 0 i j) (Gk 1 i j) (Gk 2 i j)
  have d0 := norm_pos_iff.2 (sub_ne_zero.2 ne)
  --> d0 : 0 < ‖r • ↑o - s • ↑p‖
  have dd : ‖r•o.1-s•p.1‖^2 = (s-r)^2+2*r*s*u := by rw [dsq,nrm_smul _ s0.le,real_inner_smul_right,hu]; /-> ⊢ r ^ 2 + s ^ 2 - 2 * (r * (s * (1 - u))) = (s - r) ^ 2 + 2 * r * s * u -/ ring
  rw [ft_k h hj]
  --> ⊢ Gk 0 i j + Gk 1 i j * ⟪↑o, ↑p⟫ + Gk 2 i j * (⟪↑o, ↑p⟫ ^ 2 - 1 / 3) ≤ KK (r • ↑o) (s • ↑p)
  simp only [KK,Ww,Ff,nrm_smul _ r0.le,nrm_smul _ s0.le,inner_sub_left,inner_sub_right,real_inner_smul_left,real_inner_smul_right,oo,real_inner_comm o.1 p.1,hu]
  --> ⊢ Gk 0 i j + Gk 1 i j * (1 - u) + Gk 2 i j * ((1 - u) ^ 2 - 1 / 3) ≤ (Sp 1 3 (r ^ 2) + Sp 1 3 (s ^ 2)) / ‖r • ↑o - s • ↑p‖ + (Sp 0 3 (r ^ 2) * (r * (r * 1)) - Sp 0 3 (r ^ 2) * (r * (s * (1 - u))) - (Sp 0 3 (s ^ 2) * (s * (r * (1 - u))) - Sp 0 3 (s ^ 2) * (s * (s * 1)))) / ‖r • ↑o - s • ↑p‖ ^ 3
  generalize ‖r•o.1-s•p.1‖ = d at *
  --> d : ℝ;  d0 : 0 < d;  dd : d ^ 2 = (s - r) ^ 2 + 2 * r * s * u
  --> ⊢ … ≤ (Sp 1 3 (r ^ 2) + Sp 1 3 (s ^ 2)) / d + … / d ^ 3
  have D1 : d^2 ≤ (tc (j+1)-tc i)^2+2*tc (i+1)*tc (j+1)*u := by rw [dd]; have := sub_nonneg.2 rs; /-> this : 0 ≤ s - r  ⊢ (s - r) ^ 2 + 2 * r * s * u ≤ (tc (j + 1) - tc i) ^ 2 + 2 * tc (i + 1) * tc (j + 1) * u -/ gcongr
  have D0 : max 0 (tc j-tc (i+1))^2+2*tc i*tc j*ug k ≤ d^2 := by
    have : max 0 (tc j-tc (i+1)) ≤ s-r := max_le (sub_nonneg.2 rs) (sub_le_sub s1 r2)
    rw [dd]; /-> ⊢ max 0 (tc j - tc (i + 1)) ^ 2 + 2 * tc i * tc j * ug k ≤ (s - r) ^ 2 + 2 * r * s * u -/ gcongr
  have ph : (tc i+tc j)*tc j*ug k/((tc (j+1)-tc i)^2+2*tc (i+1)*tc (j+1)*ug k) ≤ (r+s)*s*u/d^2 := by
    have : 0 < tc (j+1)-tc i := by linarith only [m.1,rs,s2]
    rw [mul_div_assoc,mul_div_assoc ((r+s)*s)]
    --> ⊢ (tc i + tc j) * tc j * (ug k / …) ≤ (r + s) * s * (u / d ^ 2)
    refine mul_le_mul (by gcongr) ?_ (by positivity) (by positivity)
    --> ⊢ ug k / ((tc (j + 1) - tc i) ^ 2 + 2 * tc (i + 1) * tc (j + 1) * ug k) ≤ u / d ^ 2
    rw [div_le_div_iff₀ (by positivity) (by positivity)]
    --> ⊢ ug k * d ^ 2 ≤ u * ((tc (j + 1) - tc i) ^ 2 + 2 * tc (i + 1) * tc (j + 1) * ug k)
    linear_combination ug k*D1+(tc (j+1)-tc i)^2*k0
  have z1 : sig (i+1) (j+1) ≤ sgm (r^2) (s^2) := by rw [sig_e H (by omega) hj]; /-> ⊢ sgm (tc (i + 1) ^ 2) (tc j.succ ^ 2) ≤ sgm (r ^ 2) (s ^ 2) -/ exact sgm_m H r0.le s0.le r2 s2
  have z2 : sgm (r^2) (s^2) ≤ sig i j := by rw [sig_e H ij hj.le]; /-> ⊢ sgm (r ^ 2) (s ^ 2) ≤ sgm (tc i ^ 2) (tc j ^ 2) -/ exact sgm_m H a0 c0 r1 s1
  have z3 := z0.trans z1; have z4 := z3.trans z2
  --> z3 : 0 ≤ sgm (r ^ 2) (s ^ 2);  z4 : 0 ≤ sig i j
  have A := mn_le (a := sig (i+1) (j+1)*(tc i*(tc i+tc j))) (b := sig i j*(tc (i+1)*(tc (i+1)+tc (j+1)))) (x := sgm (r^2) (s^2)*(r*(r+s))) (by gcongr) (by gcongr) (by positivity) (sub_le_sub_right ph 1)
  --> A : mn (sig (i + 1) (j + 1) * (tc i * (tc i + tc j))) (sig i j * (tc (i + 1) * (tc (i + 1) + tc (j + 1)))) ((tc i + tc j) * tc j * ug k / ((tc (j + 1) - tc i) ^ 2 + 2 * tc (i + 1) * tc (j + 1) * ug k) - 1) ≤ sgm (r ^ 2) (s ^ 2) * (r * (r + s)) * ((r + s) * s * u / d ^ 2 - 1)
  have B := le_mx (Real.sqrt_le_iff.2 ⟨d0.le,D0⟩) (Real.le_sqrt_of_sq_le (y := (tc (j+1)-tc i)^2+2*tc (i+1)*tc (j+1)*ug (k+1)) (D1.trans (by gcongr))) d0.le
    (y := Gk 0 i j+Gk 1 i j*(1-u)+Gk 2 i j*((1-u)^2-1/3)) (z := Gk 0 i j+Gk 1 i j*(1-ug k)+Gk 2 i j*((1-ug k)^2-1/3)+(ug (k+1)-ug k)*max 0 (-Gk 1 i j-2*Gk 2 i j*(1-ug k))+|Gk 2 i j| *(ug (k+1)-ug k)^2) (by
      --> ⊢ … ≤ Gk 0 i j + Gk 1 i j * (1 - ug k) + Gk 2 i j * ((1 - ug k) ^ 2 - 1 / 3) + (ug (k + 1) - ug k) * max 0 (-Gk 1 i j - 2 * Gk 2 i j * (1 - ug k)) + |Gk 2 i j| * (ug (k + 1) - ug k) ^ 2
      have a := sub_nonneg.2 k0; have b := sub_le_sub_right k1 (ug k)
      --> a : 0 ≤ u - ug k;  b : u - ug k ≤ ug (k + 1) - ug k
      linear_combination mul_le_mul (le_max_right 0 (-Gk 1 i j-2*Gk 2 i j*(1-ug k))) b a (le_max_left _ _)+mul_le_mul (le_abs_self (Gk 2 i j)) (pow_le_pow_left₀ a b 2) (sq_nonneg _) (abs_nonneg _))
  --> B : d * (Gk 0 i j + Gk 1 i j * (1 - u) + Gk 2 i j * ((1 - u) ^ 2 - 1 / 3)) ≤ mx (√(max 0 (tc j - tc (i + 1)) ^ 2 + 2 * tc i * tc j * ug k)) (√((tc (j + 1) - tc i) ^ 2 + 2 * tc (i + 1) * tc (j + 1) * ug (k + 1))) (Gk 0 i j + Gk 1 i j * (1 - ug k) + Gk 2 i j * ((1 - ug k) ^ 2 - 1 / 3) + (ug (k + 1) - ug k) * max 0 (-Gk 1 i j - 2 * Gk 2 i j * (1 - ug k)) + |Gk 2 i j| * (ug (k + 1) - ug k) ^ 2)
  trans (Sp 1 3 (r^2)+Sp 1 3 (s^2)+Sp 0 3 (s^2)+sgm (r^2) (s^2)*(r*(r+s))*((r+s)*s*u/d^2-1))/d
  --> ⊢ … ≤ (Sp 1 3 (r ^ 2) + Sp 1 3 (s ^ 2) + Sp 0 3 (s ^ 2) + sgm (r ^ 2) (s ^ 2) * (r * (r + s)) * ((r + s) * s * u / d ^ 2 - 1)) / d
  · rw [le_div_iff₀' d0]; unfold pm at f
    --> ⊢ d * (Gk 0 i j + Gk 1 i j * (1 - u) + Gk 2 i j * ((1 - u) ^ 2 - 1 / 3)) ≤ … + …
    linarith only [f,A,B,(encC H h m 1).1,(encC H hj n 1).1,(encC H hj n 0).1]
  --> ⊢ (Sp 1 3 (r ^ 2) + Sp 1 3 (s ^ 2) + Sp 0 3 (s ^ 2) + sgm (r ^ 2) (s ^ 2) * (r * (r + s)) * ((r + s) * s * u / d ^ 2 - 1)) / d ≤ …
  · rw [← eq_sub_iff_add_eq.1 (sgm_e (r^2) (s^2))]; apply le_of_eq; field_simp; rw [dd]; /-> ⊢ (Sp 1 3 (r ^ 2) + Sp 1 3 (s ^ 2) + Sp 0 3 (s ^ 2)) * ((s - r) ^ 2 + 2 * r * s * u) + r * sgm (r ^ 2) (s ^ 2) * (r + s) * (s * (r + s) * u - ((s - r) ^ 2 + 2 * r * s * u)) = (Sp 1 3 (r ^ 2) + Sp 1 3 (s ^ 2)) * ((s - r) ^ 2 + 2 * r * s * u) + (r * (sgm (r ^ 2) (s ^ 2) * (s ^ 2 - r ^ 2) + Sp 0 3 (s ^ 2)) * (r - s * (1 - u)) - s * Sp 0 3 (s ^ 2) * (r * (1 - u) - s)) -/ ring
lemma KK_o {r:ℝ} (r0 : 0 ≤ r) (o:Sph) {R:Space} (h : tc nc < ‖R‖) : KK (r•o.1) R = Sp 1 3 (r^2)/‖r•o.1-R‖+1/‖r•o.1-R‖^3*(Sp 0 3 (r^2)*r*(r-⟪o.1,R⟫)) := by
  simp only [KK,Ww,Ff,nrm_smul _ r0,Sp_o H _ _ h,inner_sub_left,inner_sub_right,real_inner_smul_left,real_inner_smul_right,oo,real_inner_comm o.1 R]; /-> ⊢ (Sp 1 3 (r ^ 2) + 0) / ‖r • ↑o - R‖ + (Sp 0 3 (r ^ 2) * (r * (r * 1)) - Sp 0 3 (r ^ 2) * (r * ⟪↑o, R⟫) - (0 * (r * ⟪↑o, R⟫) - 0 * ⟪R, R⟫)) / ‖r • ↑o - R‖ ^ 3 = … -/ ring
lemma pair_out {i r} (h : i < nc) (m : r ∈ Ioc (tc i) (tc (i+1))) (o:Sph) {R:Space} (k : tc nc < ‖R‖) : 0 ≤ KK (r•o.1) R := by
  have r0 := ((gC H).nn h.le).trans m.1.le
  --> r0 : 0 ≤ r
  obtain ⟨a,b,_,c,_⟩ := H.2.2.1 i h
  --> a : 0 ≤ cl 0 i;  b : 0 ≤ cl 1 i;  left✝ : 0 ≤ lo 0 1 (tc i) (tc (i + 1))
  --> c : cu 0 i * tc (i + 1) ≤ cl 1 i * (tc nc - tc (i + 1))
  --> right✝ : ∀ j < nk, kn j ^ 2 ≤ tc i ^ 2 ∨ tc (i + 1) ^ 2 ≤ kn j ^ 2
  have p := encC H h m 0; have w := encC H h m 1
  --> p : cl 0 i ≤ Sp 0 3 (r ^ 2) ∧ Sp 0 3 (r ^ 2) ≤ cu 0 i
  --> w : cl 1 i ≤ Sp 1 3 (r ^ 2) ∧ Sp 1 3 (r ^ 2) ≤ cu 1 i
  have l := sub_nonneg.2 ((gC H).le (i := i+1) h le_rfl)
  --> l : 0 ≤ tc nc - tc (i + 1)
  have d1 : tc nc-tc (i+1) < ‖r•o.1-R‖ := by rw [norm_sub_rev]; /-> ⊢ tc nc - tc (i + 1) < ‖R - r • ↑o‖ -/ linarith [norm_sub_norm_le R (r•o.1),nrm_smul o r0,m.2]
  have d0 := l.trans_lt d1
  --> d0 : 0 < ‖r • ↑o - R‖
  have cs : |r-⟪o.1,R⟫| ≤ ‖r•o.1-R‖ := by simpa [inner_sub_right,real_inner_smul_right] using abs_real_inner_le_norm o.1 (r•o.1-R)
  have e := ((mul_le_mul p.2 m.2 r0 (a.trans (p.1.trans p.2))).trans c).trans (mul_le_mul w.1 d1.le l (b.trans w.1))
  --> e : Sp 0 3 (r ^ 2) * r ≤ Sp 1 3 (r ^ 2) * ‖r • ↑o - R‖
  rw [KK_o H r0 o k]; generalize ‖r•o.1-R‖ = d at *
  --> d : ℝ;  d1 : tc nc - tc (i + 1) < d;  d0 : 0 < d;  cs : |r - ⟪↑o, R⟫| ≤ d
  --> e : Sp 0 3 (r ^ 2) * r ≤ Sp 1 3 (r ^ 2) * d
  --> ⊢ 0 ≤ Sp 1 3 (r ^ 2) / d + 1 / d ^ 3 * (Sp 0 3 (r ^ 2) * r * (r - ⟪↑o, R⟫))
  field_simp
  --> ⊢ 0 * d ^ 3 ≤ Sp 1 3 (r ^ 2) * d ^ 2 + r * Sp 0 3 (r ^ 2) * (r - ⟪↑o, R⟫)
  nlinarith only [mul_le_mul_of_nonneg_left e d0.le,mul_le_mul_of_nonneg_left (abs_le.1 cs).1 (mul_nonneg (a.trans p.1) r0)]
lemma Rv_o {k} (h : k < 10) : tc nc < ‖Rv k‖ := Rv_n k ▸ H.2.2.2.2.2.2.2.2.1 k h
lemma ext1 {i r} (h : i < nc) (m : r ∈ Ioc (tc i) (tc (i+1))) (o:Sph) {R:Space} (k : tc nc < ‖R‖) {x y} (z0 : x ≤ ⟪o.1,R⟫) (z1 : ⟪o.1,R⟫ ≤ y) : KK (r•o.1) R ≤ eb (tc i) (tc (i+1)) ‖R‖ x y (cl 0 i) (cu 0 i) (cu 1 i) := by
  have a0 := (gC H).nn h.le; have r0 := a0.trans m.1.le
  --> a0 : 0 ≤ tc i;  r0 : 0 ≤ r
  obtain ⟨a,b,_⟩ := H.2.2.1 i h
  --> a : 0 ≤ cl 0 i;  b : 0 ≤ cl 1 i
  --> right✝ : 0 ≤ lo 0 1 (tc i) (tc (i + 1)) ∧ cu 0 i * tc (i + 1) ≤ cl 1 i * (tc nc - tc (i + 1)) ∧ ∀ j < nk, kn j ^ 2 ≤ tc i ^ 2 ∨ tc (i + 1) ^ 2 ≤ kn j ^ 2
  have p := encC H h m 0; have w := encC H h m 1
  --> p : cl 0 i ≤ Sp 0 3 (r ^ 2) ∧ Sp 0 3 (r ^ 2) ≤ cu 0 i
  --> w : cl 1 i ≤ Sp 1 3 (r ^ 2) ∧ Sp 1 3 (r ^ 2) ≤ cu 1 i
  have l := (gC H).le (i := i+1) h le_rfl
  --> l : tc (i + 1) ≤ tc nc
  have dd := dsq r o R
  --> dd : ‖r • ↑o - R‖ ^ 2 = r ^ 2 + ‖R‖ ^ 2 - 2 * (r * ⟪↑o, R⟫)
  have D0 : max (‖R‖-tc (i+1)) √(max 0 (tc i^2+‖R‖^2-2*mx (tc i) (tc (i+1)) y)) ≤ ‖r•o.1-R‖ := max_le (by rw [norm_sub_rev]; linarith [norm_sub_norm_le R (r•o.1),nrm_smul o r0,m.2]) (Real.sqrt_le_iff.2 ⟨norm_nonneg _,max_le (sq_nonneg _) (by linarith [le_mx m.1.le m.2 r0 z1,pow_le_pow_left₀ a0 m.1.le 2])⟩)
  have D1 : ‖r•o.1-R‖ ≤ √(tc (i+1)^2+‖R‖^2-2*mn (tc i) (tc (i+1)) x) := Real.le_sqrt_of_sq_le (by linarith [mn_le m.1.le m.2 r0 z0,pow_le_pow_left₀ r0 m.2 2])
  have P : 0 < max (‖R‖-tc (i+1)) √(max 0 (tc i^2+‖R‖^2-2*mx (tc i) (tc (i+1)) y)) := lt_max_of_lt_left (by linarith)
  have d0 := P.trans_le D0; have p0 := a.trans p.1
  --> d0 : 0 < ‖r • ↑o - R‖;  p0 : 0 ≤ Sp 0 3 (r ^ 2)
  rw [KK_o H r0 o k]
  --> ⊢ Sp 1 3 (r ^ 2) / ‖r • ↑o - R‖ + 1 / ‖r • ↑o - R‖ ^ 3 * (Sp 0 3 (r ^ 2) * r * (r - ⟪↑o, R⟫)) ≤ …
  exact add_le_add (div_le_div₀ (b.trans (w.1.trans w.2)) w.2 P D0) (le_mx (one_div_le_one_div_of_le (by positivity) (pow_le_pow_left₀ d0.le D1 3)) (one_div_le_one_div_of_le (pow_pos P 3) (pow_le_pow_left₀ P.le D0 3)) (by positivity) (le_mx (mul_le_mul p.1 m.1.le a0 p0) (mul_le_mul p.2 m.2 r0 (p0.trans p.2)) (by positivity) (sub_le_sub m.2 z0)))
lemma ext2 {i r} (h : i < nc) (m : r ∈ Ioc (tc i) (tc (i+1))) (o:Sph) : pe i+xt (r•o.1) ≤ (∑ a ∈ FS, mv a.1 a.2*ft i o a)-(∑ a ∈ FS, ft i o a*ft i o a)/2 := by
  have bx (k) := box H.1.2.2.1 (o.1 k) (by simpa using PiLp.norm_apply_le o.1 k)
  --> bx : ∀ (k : Fin 3), ∃ i < nb, |(↑o).ofLp k - bc i| ≤ 1 / ↑nb
  obtain ⟨x,hx,ex⟩ := bx 0; obtain ⟨y,hy,ey⟩ := bx 1; obtain ⟨z,hz,ez⟩ := bx 2
  --> x : ℕ;  hx : x < nb;  ex : |(↑o).ofLp 0 - bc x| ≤ 1 / ↑nb;  y : ℕ;  hy : y < nb
  --> ey : |(↑o).ofLp 1 - bc y| ≤ 1 / ↑nb;  z : ℕ;  hz : z < nb;  ez : |(↑o).ofLp 2 - bc z| ≤ 1 / ↑nb
  have s {a c e:ℝ} (h : |a-c| ≤ e) : max 0 (|c|-e)^2 ≤ a^2 ∧ a^2 ≤ (|c|+e)^2 := by
    have := abs_le.1 ((abs_abs_sub_abs_le a c).trans h)
    --> this : -e ≤ |a| - |c| ∧ |a| - |c| ≤ e
    rw [← sq_abs a]; /-> ⊢ max 0 (|c| - e) ^ 2 ≤ |a| ^ 2 ∧ |a| ^ 2 ≤ (|c| + e) ^ 2 -/ exact ⟨pow_le_pow_left₀ (le_max_left _ _) (max_le (abs_nonneg _) (by linarith)) 2,pow_le_pow_left₀ (abs_nonneg _) (by linarith) 2⟩
  rcases H.2.2.2.2.2.2.2.2.2.1 x hx y hy z hz with f|f|f
  --> f : 1.000000001 < max 0 (|bc x| - 1 / ↑nb) ^ 2 + max 0 (|bc y| - 1 / ↑nb) ^ 2 + max 0 (|bc z| - 1 / ↑nb) ^ 2
  · exfalso; /-> ⊢ False -/ linarith only [f,(s ex).1,(s ey).1,(s ez).1,osq o]
  --> f : (|bc x| + 1 / ↑nb) ^ 2 + (|bc y| + 1 / ↑nb) ^ 2 + (|bc z| + 1 / ↑nb) ^ 2 < 0.999999999
  · exfalso; linarith only [f,(s ex).2,(s ey).2,(s ez).2,osq o]
  --> f : ∀ i < nc, pe i + (Gk 0 i i + Gk 1 i i + 2 / 3 * Gk 2 i i) / 2 + ∑ k ∈ Finset.range 10, Zn k * eb (tc i) (tc (i + 1)) (Rn k) (zc x y z k - ze k) (zc x y z k + ze k) (cl 0 i) (cu 0 i) (cu 1 i) ≤ ∑ b ∈ Finset.range 13, (Mg i b * Yc x y z b - |Mg i b| * Ye x y z b)
  have f := f i h
  --> f : pe i + (Gk 0 i i + Gk 1 i i + 2 / 3 * Gk 2 i i) / 2 + ∑ k ∈ Finset.range 10, Zn k * eb (tc i) (tc (i + 1)) (Rn k) (zc x y z k - ze k) (zc x y z k + ze k) (cl 0 i) (cu 0 i) (cu 1 i) ≤ ∑ b ∈ Finset.range 13, (Mg i b * Yc x y z b - |Mg i b| * Ye x y z b)
  have am {a b c d:ℝ} (h : |a| ≤ c) (k : |b| ≤ d) := abs_le.1 (show |a*b| ≤ c*d from norm_mul_le_of_le (a₁ := a) (a₂ := b) h k)
  --> am : ∀ {a b c d : ℝ}, |a| ≤ c → |b| ≤ d → -(c * d) ≤ a * b ∧ a * b ≤ c * d
  have A : xt (r•o.1) ≤ ∑ k ∈ Finset.range 10, Zn k*eb (tc i) (tc (i+1)) (Rn k) (zc x y z k-ze k) (zc x y z k+ze k) (cl 0 i) (cu 0 i) (cu 1 i) := Finset.sum_le_sum fun k hk => by
    --> k : ℕ;  hk : k ∈ Finset.range 10
    --> ⊢ Zn k * KK (r • ↑o) (Rv k) ≤ Zn k * eb (tc i) (tc (i + 1)) (Rn k) (zc x y z k - ze k) (zc x y z k + ze k) (cl 0 i) (cu 0 i) (cu 1 i)
    rw [← Rv_n]
    --> ⊢ Zn k * KK (r • ↑o) (Rv k) ≤ Zn k * eb (tc i) (tc (i + 1)) ‖Rv k‖ (zc x y z k - ze k) (zc x y z k + ze k) (cl 0 i) (cu 0 i) (cu 1 i)
    have e : ⟪o.1,Rv k⟫ = o.1 0*Rx k+o.1 1*Ry k+o.1 2*Rz k := inn _ _
    have a := am ex (le_refl |Rx k|); have b := am ey (le_refl |Ry k|); have c := am ez (le_refl |Rz k|)
    --> a : -(1 / ↑nb * |Rx k|) ≤ ((↑o).ofLp 0 - bc x) * Rx k ∧ ((↑o).ofLp 0 - bc x) * Rx k ≤ 1 / ↑nb * |Rx k|
    --> b : -(1 / ↑nb * |Ry k|) ≤ ((↑o).ofLp 1 - bc y) * Ry k ∧ ((↑o).ofLp 1 - bc y) * Ry k ≤ 1 / ↑nb * |Ry k|
    --> c : -(1 / ↑nb * |Rz k|) ≤ ((↑o).ofLp 2 - bc z) * Rz k ∧ ((↑o).ofLp 2 - bc z) * Rz k ≤ 1 / ↑nb * |Rz k|
    refine mul_le_mul_of_nonneg_left (ext1 H h m o (Rv_o H (Finset.mem_range.1 hk)) ?_ ?_) (Zn0 k) <;> unfold zc ze <;> linarith only [e,a.1,a.2,b.1,b.2,c.1,c.2]
  have se (k) : |sel k (o.1 0) (o.1 1) (o.1 2)-sel k (bc x) (bc y) (bc z)| ≤ 1/nb := by unfold sel; /-> ⊢ |(if k = 0 then (↑o).ofLp 0 else if k = 1 then (↑o).ofLp 1 else (↑o).ofLp 2) - if k = 0 then bc x else if k = 1 then bc y else bc z| ≤ 1 / ↑nb -/ split_ifs <;> assumption
  have ye (b) : |YY b o-Yc x y z b| ≤ Ye x y z b := by
    unfold YY Yc Ye Yf; split_ifs
    --> h✝ : b = 0  ⊢ |1 - 1| ≤ 0
    · simp
    --> h✝¹ : ¬b = 0;  h✝ : b < 4
    --> ⊢ |sel (b - 1) ((↑o).ofLp 0) ((↑o).ofLp 1) ((↑o).ofLp 2) - sel (b - 1) (bc x) (bc y) (bc z)| ≤ 1 / ↑nb
    · exact se _
    --> h✝¹ : ¬b = 0;  h✝ : ¬b < 4
    --> ⊢ |sel ((b - 4) / 3) ((↑o).ofLp 0) ((↑o).ofLp 1) ((↑o).ofLp 2) * sel ((b - 4) % 3) ((↑o).ofLp 0) ((↑o).ofLp 1) ((↑o).ofLp 2) - dl ((b - 4) / 3) ((b - 4) % 3) / 3 - (sel ((b - 4) / 3) (bc x) (bc y) (bc z) * sel ((b - 4) % 3) (bc x) (bc y) (bc z) - dl ((b - 4) / 3) ((b - 4) % 3) / 3)| ≤ 1 / ↑nb * (|sel ((b - 4) / 3) (bc x) (bc y) (bc z)| + |sel ((b - 4) % 3) (bc x) (bc y) (bc z)| + 1 / ↑nb)
    generalize (b-4)/3 = j; generalize (b-4)%3 = k
    --> j k : ℕ
    --> ⊢ |sel j ((↑o).ofLp 0) ((↑o).ofLp 1) ((↑o).ofLp 2) * sel k ((↑o).ofLp 0) ((↑o).ofLp 1) ((↑o).ofLp 2) - dl j k / 3 - (sel j (bc x) (bc y) (bc z) * sel k (bc x) (bc y) (bc z) - dl j k / 3)| ≤ 1 / ↑nb * (|sel j (bc x) (bc y) (bc z)| + |sel k (bc x) (bc y) (bc z)| + 1 / ↑nb)
    have a := am (se j) (se k); have b := am (se j) (le_refl |sel k (bc x) (bc y) (bc z)|); have c := am (se k) (le_refl |sel j (bc x) (bc y) (bc z)|)
    --> h✝¹ : ¬b✝ = 0;  h✝ : ¬b✝ < 4
    --> a : -(1 / ↑nb * (1 / ↑nb)) ≤ (sel j ((↑o).ofLp 0) ((↑o).ofLp 1) ((↑o).ofLp 2) - sel j (bc x) (bc y) (bc z)) * (sel k ((↑o).ofLp 0) ((↑o).ofLp 1) ((↑o).ofLp 2) - sel k (bc x) (bc y) (bc z)) ∧ (sel j ((↑o).ofLp 0) ((↑o).ofLp 1) ((↑o).ofLp 2) - sel j (bc x) (bc y) (bc z)) * (sel k ((↑o).ofLp 0) ((↑o).ofLp 1) ((↑o).ofLp 2) - sel k (bc x) (bc y) (bc z)) ≤ 1 / ↑nb * (1 / ↑nb)
    --> b : -(1 / ↑nb * |sel k (bc x) (bc y) (bc z)|) ≤ (sel j ((↑o).ofLp 0) ((↑o).ofLp 1) ((↑o).ofLp 2) - sel j (bc x) (bc y) (bc z)) * sel k (bc x) (bc y) (bc z) ∧ (sel j ((↑o).ofLp 0) ((↑o).ofLp 1) ((↑o).ofLp 2) - sel j (bc x) (bc y) (bc z)) * sel k (bc x) (bc y) (bc z) ≤ 1 / ↑nb * |sel k (bc x) (bc y) (bc z)|
    --> c : -(1 / ↑nb * |sel j (bc x) (bc y) (bc z)|) ≤ (sel k ((↑o).ofLp 0) ((↑o).ofLp 1) ((↑o).ofLp 2) - sel k (bc x) (bc y) (bc z)) * sel j (bc x) (bc y) (bc z) ∧ (sel k ((↑o).ofLp 0) ((↑o).ofLp 1) ((↑o).ofLp 2) - sel k (bc x) (bc y) (bc z)) * sel j (bc x) (bc y) (bc z) ≤ 1 / ↑nb * |sel j (bc x) (bc y) (bc z)|
    rw [abs_le]; constructor <;> linarith only [a.1,a.2,b.1,b.2,c.1,c.2]
  have B : ∑ b ∈ Finset.range 13, (Mg i b*Yc x y z b-|Mg i b| *Ye x y z b) ≤ ∑ a ∈ FS, mv a.1 a.2*ft i o a := by
    rw [FS,Finset.sum_product]; refine Finset.sum_le_sum fun b _ => ?_
    --> b : ℕ;  x✝ : b ∈ Finset.range 13
    --> ⊢ Mg i b * Yc x y z b - |Mg i b| * Ye x y z b ≤ ∑ y ∈ Finset.range na, mv (b, y).1 (b, y).2 * ft i o (b, y)
    simp only [ft,if_pos h,← mul_assoc,← Finset.sum_mul]
    --> ⊢ Mg i b * Yc x y z b - |Mg i b| * Ye x y z b ≤ (∑ i_1 ∈ Finset.range na, mv b i_1 * gf (lv b) i i_1) * YY b o
    change _ ≤ Mg i b*_
    --> ⊢ Mg i b * Yc x y z b - |Mg i b| * Ye x y z b ≤ Mg i b * YY b o
    linarith only [(am (le_refl |Mg i b|) (ye b)).1]
  rw [ft_k h h,oo]; /-> ⊢ pe i + xt (r • ↑o) ≤ ∑ a ∈ FS, mv a.1 a.2 * ft i o a - (Gk 0 i i + Gk 1 i i * 1 + Gk 2 i i * (1 ^ 2 - 1 / 3)) / 2 -/ linarith only [f,A,B]
lemma screen (y : Fin 34 → Space) (y0 : ∀ i, y i ≠ 0) (inj : ∀ i j, i ≠ j → y i ≠ y j) : ∑ i, (stp tc nc pe ‖y i‖+xt (y i)) ≤ (∑ i, ∑ j, KK (y i) (y j))/2+msq/2 := by
  have G := gC H
  --> G : Grid tc nc
  have ex (i) : ∃ (J:ℕ) (o:Sph), ‖y i‖•o.1 = y i ∧ ((J < nc ∧ ‖y i‖ ∈ Ioc (tc J) (tc (J+1))) ∨ (J = nc ∧ tc nc < ‖y i‖)) := by
    let o : Sph := ⟨‖y i‖⁻¹•y i,by simp [norm_smul,y0]⟩
    rcases lt_or_ge (tc nc) ‖y i‖ with b|b
    --> b : tc nc < ‖y i‖
    · exact ⟨nc,o,by simp [o,y0],.inr ⟨rfl,b⟩⟩
    --> b : ‖y i‖ ≤ tc nc
    obtain ⟨J,h⟩ := G.ex (norm_pos_iff.2 (y0 i)) b
    --> J : ℕ;  h : J < nc ∧ ‖y i‖ ∈ Ioc (tc J) (tc (J + 1))
    exact ⟨J,o,by simp [o,y0],.inl h⟩
  choose J o e c using ex
  --> J : Fin 34 → ℕ;  o : Fin 34 → ↑Sph;  e : ∀ (i : Fin 34), ‖y i‖ • ↑(o i) = y i
  --> c : ∀ (i : Fin 34), J i < nc ∧ ‖y i‖ ∈ Ioc (tc (J i)) (tc (J i + 1)) ∨ J i = nc ∧ tc nc < ‖y i‖
  have z {x y:Space} (a : tc nc < ‖x‖) (b : tc nc < ‖y‖) : KK x y = 0 := by simp [KK,Ww,Ff,Sp_o H _ _ a,Sp_o H _ _ b]
  let g (i j) := ∑ a ∈ FS, ft (J i) (o i) a*ft (J j) (o j) a
  have p0 (i j) (n : i ≠ j) (l : ‖y i‖ ≤ ‖y j‖) : g i j ≤ KK (y i) (y j) := by
    rcases c i with ⟨a,b⟩|⟨a,b⟩
    --> a : J i < nc;  b : ‖y i‖ ∈ Ioc (tc (J i)) (tc (J i + 1))
    · rcases c j with ⟨a',b'⟩|⟨a',b'⟩
      --> a' : J j < nc;  b' : ‖y j‖ ∈ Ioc (tc (J j)) (tc (J j + 1))
      · simpa only [e] using pair_in H (by by_contra! q; linarith [G.le (i := J j+1) q a.le,b.1,b'.2]) a' b b' l (o i) (o j) (by simpa only [e] using inj i j n)
      --> a' : J j = nc;  b' : tc nc < ‖y j‖
      · simpa [e,g,ft,a'] using pair_out H a b (o i) b'
    --> a : J i = nc;  b : tc nc < ‖y i‖
    · simp [g,ft,a,z b (b.trans_le l)]
  have p (i) : stp tc nc pe ‖y i‖+xt (y i) ≤ (∑ j, KK (y i) (y j))/2+((∑ a ∈ FS, mv a.1 a.2*ft (J i) (o i) a)-(∑ j, g i j)/2) := by
    have a : ∑ j ∈ Finset.univ.erase i, g i j ≤ ∑ j ∈ Finset.univ.erase i, KK (y i) (y j) := Finset.sum_le_sum fun j h => by
      --> j : Fin 34;  h : j ∈ Finset.univ.erase i  ⊢ g i j ≤ KK (y i) (y j)
      have n := Finset.ne_of_mem_erase h
      --> n : j ≠ i
      rcases le_total ‖y i‖ ‖y j‖ with l|l
      --> l : ‖y i‖ ≤ ‖y j‖
      · exact p0 i j n.symm l
      --> l : ‖y j‖ ≤ ‖y i‖
      · rw [KK_s]; /-> ⊢ g i j ≤ KK (y j) (y i) -/ simpa only [g,mul_comm] using p0 j i n l
    rw [Finset.sum_erase_eq_sub (by simp),Finset.sum_erase _ (by simp [KK])] at a
    --> a : ∑ x, g i x - g i i ≤ ∑ x, KK (y i) (y x)
    have b : stp tc nc pe ‖y i‖+xt (y i) ≤ (∑ a ∈ FS, mv a.1 a.2*ft (J i) (o i) a)-g i i/2 := by
      rcases c i with ⟨a,b⟩|⟨a,b⟩
      --> a : J i < nc;  b : ‖y i‖ ∈ Ioc (tc (J i)) (tc (J i + 1))
      · simpa only [e,G.val a b] using ext2 H a b (o i)
      --> a : J i = nc;  b : tc nc < ‖y i‖
      · rw [xt,Finset.sum_eq_zero fun k hk => by rw [z b (Rv_o H (Finset.mem_range.1 hk)),mul_zero]]
        --> ⊢ stp tc nc pe ‖y i‖ + 0 ≤ ∑ a ∈ FS, mv a.1 a.2 * ft (J i) (o i) a - g i i / 2
        simp [g,ft,a,G.out b]
    linarith
  refine (Finset.sum_le_sum fun i _ => p i).trans ?_
  --> ⊢ ∑ i, ((∑ j, KK (y i) (y j)) / 2 + (∑ a ∈ FS, mv a.1 a.2 * ft (J i) (o i) a - (∑ j, g i j) / 2)) ≤ …
  have q := Finset.sum_le_sum (s := FS) fun a _ => two_mul_le_add_sq (mv a.1 a.2) (∑ i, ft (J i) (o i) a)
  --> q : ∑ i ∈ FS, 2 * mv i.1 i.2 * ∑ i_1, ft (J i_1) (o i_1) i ≤ ∑ i ∈ FS, (mv i.1 i.2 ^ 2 + (∑ i_1, ft (J i_1) (o i_1) i) ^ 2)
  have e1 : ∑ a ∈ FS, mv a.1 a.2^2 = msq := Finset.sum_product _ _ _
  rw [Finset.sum_add_distrib,e1] at q
  --> q : ∑ i ∈ FS, 2 * mv i.1 i.2 * ∑ i_1, ft (J i_1) (o i_1) i ≤ msq + ∑ x ∈ FS, (∑ i, ft (J i) (o i) x) ^ 2
  simp only [mul_assoc,← Finset.mul_sum _ _ (2:ℝ)] at q
  --> q : 2 * ∑ i ∈ FS, mv i.1 i.2 * ∑ i_1, ft (J i_1) (o i_1) i ≤ msq + ∑ x ∈ FS, (∑ i, ft (J i) (o i) x) ^ 2
  simp only [sq,Finset.sum_mul_sum,Finset.mul_sum _ _ (mv _ _),Finset.sum_comm (s := FS) (t := Finset.univ)] at q
  --> q : 2 * ∑ y, ∑ x ∈ FS, mv x.1 x.2 * ft (J y) (o y) x ≤ msq + ∑ x, ∑ y, ∑ x_1 ∈ FS, ft (J x) (o x) x_1 * ft (J y) (o y) x_1
  simp only [Finset.sum_add_distrib,Finset.sum_sub_distrib,← Finset.sum_div,g]; /-> ⊢ (∑ i, ∑ j, KK (y i) (y j)) / 2 + (∑ x, ∑ a ∈ FS, mv a.1 a.2 * ft (J x) (o x) a - (∑ i, ∑ x, ∑ a ∈ FS, ft (J i) (o i) a * ft (J x) (o x) a) / 2) ≤ … -/ linarith only [q]
end
open Numerics
def OO : Space := !₂[-0.901, 0.94, 0]
def nuc (y:Space) := 8*(1/‖y‖)+∑ k ∈ Finset.range 10, Zn k*(1/‖y-Rv k‖)
def VS (S : Finset (Fin 34)) (c:ℝ) (x:XX) := ∑ i ∈ S, (1/2*∑ j ∈ S, 1/‖x i-x j‖+(-1)*nuc (x i-OO))+c
def fo (x y:Space) := -(⟪x-y,Ff x-Ff y⟫/‖x-y‖^3)
def V1 (S : Finset (Fin 34)) (x:XX) := ∑ i ∈ S, (1/2*∑ j ∈ S, fo (x i-OO) (x j-OO)+(-1)*(8*fo (x i-OO) 0+∑ k ∈ Finset.range 10, Zn k*fo (x i-OO) (Rv k)))+0
def FF (x:XX) : XX := fun i => Ff (x i-OO)
def m1 (y:Space) := (6*‖y‖^2*Sp 0 2 (‖y‖^2)-3*Sp 0 3 (‖y‖^2)-Sp 1 3 (‖y‖^2))/2
def mm (x:XX) := ∑ i, m1 (x i-OO)
@[fun_prop] lemma cd3 (s) : ContDiff ℝ 1 (Sp s 3) := Sp_cd s 1
@[fun_prop] lemma cd2 (s) : ContDiff ℝ 1 (Sp s 2) := Sp_cd s 0
@[fun_prop] lemma cc3 (s) : Continuous (Sp s 3) := Sp_c s 2
@[fun_prop] lemma cc2 (s) : Continuous (Sp s 2) := Sp_c s 1
@[fun_prop] lemma cc1 (s) : Continuous (Sp s 1) := Sp_c s 0
lemma cdn : ContDiff ℝ 1 fun y:Space => ‖y‖^2 := contDiff_norm_sq ℝ
@[fun_prop] lemma Ff_cd : ContDiff ℝ 1 Ff := ((cd3 0).comp cdn).smul contDiff_id
@[fun_prop] lemma m1_cd : ContDiff ℝ 1 m1 := ContDiff.comp (g := fun q => (6*q*Sp 0 2 q-3*Sp 0 3 q-Sp 1 3 q)/2) (by fun_prop) cdn
lemma Ff_d (y v) : fderiv ℝ Ff y v = Sp 0 3 (‖y‖^2)•v-(6*Sp 0 2 (‖y‖^2)*⟪y,v⟫)•y := by
  have a := ((Sp_d 0 1 _).comp_hasFDerivAt y (hasStrictFDerivAt_norm_sq y).hasFDerivAt).smul (hasFDerivAt_id y)
  --> a : HasFDerivAt ((Sp 0 (1 + 2) ∘ fun x => ‖x‖ ^ 2) • id) ((Sp 0 (1 + 2) ∘ fun x => ‖x‖ ^ 2) y • ContinuousLinearMap.id ℝ Space + ((-(↑1 + 2) * Sp 0 (1 + 1) (‖y‖ ^ 2)) • 2 • (innerSL ℝ) y).smulRight (id y)) y
  have b : HasFDerivAt Ff _ y := a
  --> b : HasFDerivAt Ff ((Sp 0 (1 + 2) ∘ fun x => ‖x‖ ^ 2) y • ContinuousLinearMap.id ℝ Space + ((-(↑1 + 2) * Sp 0 (1 + 1) (‖y‖ ^ 2)) • 2 • (innerSL ℝ) y).smulRight (id y)) y
  rw [b.fderiv]; ext k; simp; /-> k : Fin 3  ⊢ Sp 0 3 (‖y‖ ^ 2) * v.ofLp k + (-2 + -1) * Sp 0 2 (‖y‖ ^ 2) * (2 * ⟪y, v⟫) * y.ofLp k = Sp 0 3 (‖y‖ ^ 2) * v.ofLp k - 6 * Sp 0 2 (‖y‖ ^ 2) * ⟪y, v⟫ * y.ofLp k -/ ring
lemma m1_d (y v) : fderiv ℝ m1 y v = -(24*‖y‖^2*Sp 0 1 (‖y‖^2)/2-15*Sp 0 2 (‖y‖^2)-3*Sp 1 2 (‖y‖^2))*⟪y,v⟫ := by
  have c (q:ℝ) := (((((hasDerivAt_id' q).const_mul 6).fun_mul (Sp_d 0 0 q)).fun_sub ((Sp_d 0 1 q).const_mul 3)).fun_sub (Sp_d 1 1 q)).div_const 2
  --> c : ∀ (q : ℝ), HasDerivAt (fun x => (6 * x * Sp 0 (0 + 2) x - 3 * Sp 0 (1 + 2) x - Sp 1 (1 + 2) x) / 2) ((6 * 1 * Sp 0 (0 + 2) q + 6 * q * (-(↑0 + 2) * Sp 0 (0 + 1) q) - 3 * (-(↑1 + 2) * Sp 0 (1 + 1) q) - -(↑1 + 2) * Sp 1 (1 + 1) q) / 2) q
  have a := (c _).comp_hasFDerivAt y (hasStrictFDerivAt_norm_sq y).hasFDerivAt
  --> a : HasFDerivAt ((fun x => (6 * x * Sp 0 (0 + 2) x - 3 * Sp 0 (1 + 2) x - Sp 1 (1 + 2) x) / 2) ∘ fun x => ‖x‖ ^ 2) (((6 * 1 * Sp 0 (0 + 2) (‖y‖ ^ 2) + 6 * ‖y‖ ^ 2 * (-(↑0 + 2) * Sp 0 (0 + 1) (‖y‖ ^ 2)) - 3 * (-(↑1 + 2) * Sp 0 (1 + 1) (‖y‖ ^ 2)) - -(↑1 + 2) * Sp 1 (1 + 1) (‖y‖ ^ 2)) / 2) • 2 • (innerSL ℝ) y) y
  have b : HasFDerivAt m1 _ y := a
  --> b : HasFDerivAt m1 (((6 * 1 * Sp 0 (0 + 2) (‖y‖ ^ 2) + 6 * ‖y‖ ^ 2 * (-(↑0 + 2) * Sp 0 (0 + 1) (‖y‖ ^ 2)) - 3 * (-(↑1 + 2) * Sp 0 (1 + 1) (‖y‖ ^ 2)) - -(↑1 + 2) * Sp 1 (1 + 1) (‖y‖ ^ 2)) / 2) • 2 • (innerSL ℝ) y) y
  rw [b.fderiv]; simp; /-> ⊢ (6 * Sp 0 2 (‖y‖ ^ 2) + -(6 * ‖y‖ ^ 2 * (2 * Sp 0 1 (‖y‖ ^ 2))) - 3 * ((-2 + -1) * Sp 0 2 (‖y‖ ^ 2)) - (-2 + -1) * Sp 1 2 (‖y‖ ^ 2)) / 2 * (2 * ⟪y, v⟫) = (3 * Sp 1 2 (‖y‖ ^ 2) - (24 * ‖y‖ ^ 2 * Sp 0 1 (‖y‖ ^ 2) / 2 - 15 * Sp 0 2 (‖y‖ ^ 2))) * ⟪y, v⟫ -/ ring
lemma cmp_d {E:Type} [NormedAddCommGroup E] [NormedSpace ℝ E] {f : Space → E} (h : ContDiff ℝ 1 f) (i) (x:XX) : HasFDerivAt (fun x:XX => f (x i-OO)) ((fderiv ℝ f (x i-OO)).comp (ContinuousLinearMap.proj i : XX →L[ℝ] Space)) x := by
  have a := (hasFDerivAt_apply (𝕜 := ℝ) i x).sub_const OO
  --> a : HasFDerivAt (fun x => x i - OO) (ContinuousLinearMap.proj i) x
  exact (h.differentiable one_ne_zero _).hasFDerivAt.comp x a
lemma FF_d (x v i) : fderiv ℝ FF x v i = fderiv ℝ Ff (x i-OO) (v i) := by
  have a := hasFDerivAt_pi.2 fun i => cmp_d Ff_cd i x
  --> a : HasFDerivAt (fun x i => Ff (x i - OO)) (ContinuousLinearMap.pi fun i => fderiv ℝ Ff (x i - OO) ∘SL ContinuousLinearMap.proj i) x
  unfold FF; rw [a.fderiv]; /-> ⊢ (ContinuousLinearMap.pi fun i => fderiv ℝ Ff (x i - OO) ∘SL ContinuousLinearMap.proj i) v i = (fderiv ℝ Ff (x i - OO)) (v i) -/ rfl
lemma mm_d (x v) : fderiv ℝ mm x v = ∑ i, fderiv ℝ m1 (x i-OO) (v i) := by
  unfold mm; rw [(HasFDerivAt.fun_sum fun i _ => cmp_d m1_cd i x).fderiv]; /-> ⊢ (∑ i, fderiv ℝ m1 (x i - OO) ∘SL ContinuousLinearMap.proj i) v = ∑ i, (fderiv ℝ m1 (x i - OO)) (v i) -/ simp
def VV (c:ℝ) := VS Finset.univ c
def WW (i : Fin 34) (c:ℝ) := VS (Finset.univ.erase i) c
lemma VW (i c x) : WW i c x = VV c x-∑ j, 1/‖x i-x j‖+nuc (x i-OO) := by
  simp only [WW,VV,VS,Finset.sum_erase_eq_sub (Finset.mem_univ i),Finset.sum_add_distrib,Finset.sum_sub_distrib,← Finset.mul_sum,sub_self,norm_zero]
  --> ⊢ 1 / 2 * (∑ x_1, ∑ j, 1 / ‖x x_1 - x j‖ - ∑ x_1, 1 / ‖x x_1 - x i‖) + -1 * ∑ i, nuc (x i - OO) - (1 / 2 * (∑ j, 1 / ‖x i - x j‖ - 1 / 0) + -1 * nuc (x i - OO)) + c = 1 / 2 * ∑ i, ∑ j, 1 / ‖x i - x j‖ + -1 * ∑ i, nuc (x i - OO) + c - ∑ j, 1 / ‖x i - x j‖ + nuc (x i - OO)
  rw [show ∑ j, 1/‖x j-x i‖ = ∑ j, 1/‖x i-x j‖ by simp only [norm_sub_rev]]; /-> ⊢ 1 / 2 * (∑ x_1, ∑ j, 1 / ‖x x_1 - x j‖ - ∑ j, 1 / ‖x i - x j‖) + -1 * ∑ i, nuc (x i - OO) - … + c = … -/ ring
lemma DD_eq (H : Facts) (c) (u : XX → ℝ) (x) : DD FF mm (VV c) (V1 Finset.univ) x (u x) (fderiv ℝ u x)+∑ i, Ww (x i-OO)*rq i (WW i c) u x+∑ i, Tot (x i-OO) (u x) (GG u i x)+1533549461*∑ i, Va ‖x i-OO‖*u x^2
    = 0.000002*kin u x+(∑ _i : Fin 34, cz+∑ i, (stp tc nc pe ‖x i-OO‖+xt (x i-OO))-(∑ i, ∑ j, KK (x i-OO) (x j-OO))/2)*u x^2 := by
  have ef (i k) : fderiv ℝ FF x (EE i k) = ∑ l, fderiv ℝ Ff (x i-OO) (ee k) l•EE i l := by
    ext j l; rw [FF_d]; /-> j : Fin 34;  l : Fin 3  ⊢ ((fderiv ℝ Ff (x j - OO)) (EE i k j)).ofLp l = ((∑ l, …) j).ofLp l -/ by_cases e : j = i <;> simp [EE,e,ee_ap]
  have em (i k) : fderiv ℝ mm x (EE i k) = fderiv ℝ m1 (x i-OO) (ee k) := by
    rw [mm_d,Fintype.sum_eq_single i fun j n => by simp [EE,n]]; /-> ⊢ (fderiv ℝ m1 (x i - OO)) (EE i k i) = (fderiv ℝ m1 (x i - OO)) (ee k) -/ simp [EE]
  have et : trc (fderiv ℝ FF x) = ∑ i, ∑ k, fderiv ℝ Ff (x i-OO) (ee k) k := by simp [trc,FF_d,EE]
  have eg (i k) : fderiv ℝ u x (EE i k) = GG u i x k := rfl
  have ek : ∑ i, ∑ j, KK (x i-OO) (x j-OO) = ∑ i, (2*(Ww (x i-OO)*∑ j, 1/‖x i-x j‖)-∑ j, fo (x i-OO) (x j-OO)) := by
    have a (i j) : KK (x i-OO) (x j-OO) = Ww (x i-OO)*(1/‖x i-x j‖)+Ww (x j-OO)*(1/‖x j-x i‖)-fo (x i-OO) (x j-OO) := by
      simp only [KK,fo,sub_sub_sub_cancel_right]; rw [norm_sub_rev (x j) (x i)]; /-> ⊢ (Ww (x i - OO) + Ww (x j - OO)) / ‖x i - x j‖ + ⟪x i - x j, Ff (x i - OO) - Ff (x j - OO)⟫ / ‖x i - x j‖ ^ 3 = Ww (x i - OO) * (1 / ‖x i - x j‖) + Ww (x j - OO) * (1 / ‖x i - x j‖) - -(⟪x i - x j, Ff (x i - OO) - Ff (x j - OO)⟫ / ‖x i - x j‖ ^ 3) -/ ring
    simp only [a,Finset.sum_sub_distrib,Finset.sum_add_distrib]
    --> ⊢ ∑ x_1, ∑ x_2, Ww (x x_1 - OO) * (1 / ‖x x_1 - x x_2‖) + ∑ x_1, ∑ x_2, Ww (x x_2 - OO) * (1 / ‖x x_2 - x x_1‖) - ∑ x_1, ∑ x_2, fo (x x_1 - OO) (x x_2 - OO) = ∑ x_1, 2 * (Ww (x x_1 - OO) * ∑ j, 1 / ‖x x_1 - x j‖) - ∑ x_1, ∑ j, fo (x x_1 - OO) (x j - OO)
    rw [Finset.sum_comm (f := fun i j => Ww (x j-OO)*(1/‖x j-x i‖))]; simp only [← Finset.mul_sum]; /-> ⊢ ∑ x_1, Ww (x x_1 - OO) * ∑ i, 1 / ‖x x_1 - x i‖ + ∑ x_1, Ww (x x_1 - OO) * ∑ i, 1 / ‖x x_1 - x i‖ - … = 2 * ∑ i, Ww (x i - OO) * ∑ j, 1 / ‖x i - x j‖ - … -/ ring
  have ex (y) : xt y = Ww y*∑ k ∈ Finset.range 10, Zn k*(1/‖y-Rv k‖)-∑ k ∈ Finset.range 10, Zn k*fo y (Rv k) := by
    rw [Finset.mul_sum,← Finset.sum_sub_distrib]; refine Finset.sum_congr rfl fun k h => ?_
    --> k : ℕ;  h : k ∈ Finset.range 10
    --> ⊢ Zn k * KK y (Rv k) = Ww y * (Zn k * (1 / ‖y - Rv k‖)) - Zn k * fo y (Rv k)
    simp only [KK,fo,Ww,Sp_o H _ _ (Rv_o H (Finset.mem_range.1 h))]; /-> ⊢ Zn k * ((Sp 1 3 (‖y‖ ^ 2) + 0) / ‖y - Rv k‖ + ⟪y - Rv k, Ff y - Ff (Rv k)⟫ / ‖y - Rv k‖ ^ 3) = Sp 1 3 (‖y‖ ^ 2) * (Zn k * (1 / ‖y - Rv k‖)) - Zn k * -(⟪y - Rv k, Ff y - Ff (Rv k)⟫ / ‖y - Rv k‖ ^ 3) -/ ring
  have eo (y) : fo y 0 = -Sp 0 3 (‖y‖^2)*(1/‖y‖) := by
    simp [fo,Ff,real_inner_smul_right]; by_cases h : ‖y‖ = 0
    --> h : ‖y‖ = 0  ⊢ Sp 0 3 (‖y‖ ^ 2) * ‖y‖ ^ 2 / ‖y‖ ^ 3 = Sp 0 3 (‖y‖ ^ 2) * ‖y‖⁻¹
    · simp [h]
    --> h : ¬‖y‖ = 0  ⊢ Sp 0 3 (‖y‖ ^ 2) * ‖y‖ ^ 2 / ‖y‖ ^ 3 = Sp 0 3 (‖y‖ ^ 2) * ‖y‖⁻¹
    · field_simp
  have eq : kk (fderiv ℝ u x)+VV c x*u x^2 = qq (VV c) u x := by rw [qq,kin_eq]; /-> ⊢ kk (fderiv ℝ u x) + VV c x * u x ^ 2 = ∑ i, ∑ k, (fderiv ℝ u x) (EE i k) ^ 2 / 2 + VV c x * u x ^ 2 -/ rfl
  have er (i) : rq i (WW i c) u x = qq (VV c) u x-‖GG u i x‖^2/2+(nuc (x i-OO)-∑ j, 1/‖x i-x j‖)*u x^2 := by simp only [rq,qq,VW]; /-> ⊢ kin u x + (VV c x - ∑ j, 1 / ‖x i - x j‖ + nuc (x i - OO)) * u x ^ 2 - ‖GG u i x‖ ^ 2 / 2 = kin u x + VV c x * u x ^ 2 - ‖GG u i x‖ ^ 2 / 2 + … -/ ring
  rw [DD,eq,et,ek,kin,mm,V1,add_zero]
  simp only [er]
  obtain ⟨A,hA⟩ : ∃ A : Fin 34 → ℝ, ∀ i, ∑ j, 1/‖x i-x j‖ = A i := ⟨_,fun _ => rfl⟩
  obtain ⟨B,hB⟩ : ∃ A : Fin 34 → ℝ, ∀ i, ∑ j, fo (x i-OO) (x j-OO) = A i := ⟨_,fun _ => rfl⟩
  simp only [hA,hB,ef,em,Fin.sum_univ_three,map_add,map_smul,eg]
  simp only [Finset.mul_sum,Finset.sum_mul,Finset.sum_div,← Finset.sum_add_distrib,← Finset.sum_sub_distrib]
  refine Finset.sum_congr rfl fun i _ => ?_
  --> i : Fin 34;  x✝ : i ∈ Finset.univ  ⊢ (long)
  generalize x i-OO = y; generalize GG u i x = v
  --> y v : Space  ⊢ (long)
  simp only [ex,eo,nuc,Tot,Ob,m1,Ww,Ff_d,m1_d,inn,nsq,PiLp.sub_apply,PiLp.smul_apply,smul_eq_mul,ee_ap,Fin.reduceEq,if_true,if_false]
  ring
lemma int_Va {α} [MeasureSpace α] {r u : α → ℝ} (m : Measurable r) (r0 : ∀ x, 0 ≤ r x) (i : Integrable u) (j : Integrable fun x => 1/r x*u x) : Integrable fun x => Va (r x)*u x := by
  have ms : MeasurableSet {x | r x < 0.0000571} := measurableSet_lt m measurable_const
  obtain ⟨C,hC⟩ := (isCompact_Icc (a := (0:ℝ)) (b := 0.0000571)).exists_bound_of_continuousOn (f := fun r:ℝ => (3*0.0000571^2-r^2)/(2*0.0000571^3)) (by fun_prop)
  --> C : ℝ;  hC : ∀ x ∈ Icc 0 571e-7, ‖(3 * 571e-7 ^ 2 - x ^ 2) / (2 * 571e-7 ^ 3)‖ ≤ C
  have := (i.integrableOn (s := {x | r x < 0.0000571})).bdd_mul (f := fun x => (3*0.0000571^2-r x^2)/(2*0.0000571^3)) (Measurable.aestronglyMeasurable (by fun_prop)) (ae_restrict_of_forall_mem ms fun x h => hC _ ⟨r0 x,le_of_lt h⟩)
  --> this : Integrable (fun x => (3 * 571e-7 ^ 2 - r x ^ 2) / (2 * 571e-7 ^ 3) * u x) (volume.restrict {x | r x < 571e-7})
  refine (IntegrableOn.integrable_indicator (j.integrableOn.sub this) ms).congr (ae_of_all _ fun x => ?_)
  --> x : α
  --> ⊢ {x | r x < 571e-7}.indicator ((fun x => 1 / r x * u x) - fun x => (3 * 571e-7 ^ 2 - r x ^ 2) / (2 * 571e-7 ^ 3) * u x) x = (fun x => Va (r x) * u x) x
  simp [Va,indicator,sub_mul]
lemma Va0 {r:ℝ} (h : 0 < r) : 0 ≤ Va r := by
  unfold Va; split_ifs
  --> h✝ : r < 571e-7  ⊢ 0 ≤ 1 / r - (3 * 571e-7 ^ 2 - r ^ 2) / (2 * 571e-7 ^ 3)
  · exact (show 0 ≤ (1-r/0.0000571)^2*(1+r/0.0000571/2)/r by positivity).trans_eq (by field_simp; /-> ⊢ (571e-7 - r) ^ 2 * (571e-7 * 2 + r) = 571e-7 ^ 3 * 2 - r * (571e-7 ^ 2 * 3 - r ^ 2) -/ ring)
  --> h✝ : ¬r < 571e-7  ⊢ 0 ≤ 0
  · rfl
lemma CS.ic {u : XX → ℝ} (h : CS u) (i c) : Integrable fun x:XX => 1/‖x i-c‖*u x^2 := h.iv (ctl_n i c).loc
lemma CS.va {u : XX → ℝ} (h : CS u) : Integrable fun x:XX => ∑ i, Va ‖x i-OO‖*u x^2 := integrable_finset_sum _ fun i _ => int_Va (by fun_prop) (fun _ => norm_nonneg _) (ci h) (h.ic i OO)
lemma ae_ne (L : XX →ₗ[ℝ] Space) (s : Surjective L) (c) : ∀ᵐ x, L x ≠ c := …  -- left out, as it's much like another proof
lemma ae1 : ∀ᵐ x:XX, ∀ i, x i-OO ≠ 0 := ae_all_iff.2 fun i => (ae_ne (.proj i) (fun y => ⟨fun _ => y,rfl⟩) OO).mono fun _ h => sub_ne_zero.2 h
lemma ae2 : ∀ᵐ x:XX, ∀ i j, i ≠ j → x i-OO ≠ x j-OO := by
  simp only [ae_all_iff]; intro i j n
  --> i j : Fin 34;  n : i ≠ j  ⊢ ∀ᵐ (a : XX), a i - OO ≠ a j - OO
  filter_upwards [ae_ne ((.proj i : XX →ₗ[ℝ] Space)-(.proj j : XX →ₗ[ℝ] Space)) (fun y => ⟨Pi.single i y,by simp [n.symm]⟩) 0] with x h
  --> x : XX;  h : (LinearMap.proj i - LinearMap.proj j) x ≠ 0  ⊢ x i - OO ≠ x j - OO
  simpa [sub_eq_zero] using h
lemma nuc_b {u : XX → ℝ} (h : CS u) (n : ∫ x, u x^2 = 1) (i) : Integrable (fun x:XX => nuc (x i-OO)*u x^2) ∧ ∫ x:XX, nuc (x i-OO)*u x^2 ≤ (∫ x, ‖GG u i x‖^2/2)/2+1156 := by
  have a (c) := (hardy h i (fun _ => c) measurable_const (by simp) (e := 1/136) (by simp)).2
  --> a : ∀ (c : Space), ∫ (x : XX), 1 / ‖x i - c‖ * u x ^ 2 ≤ ∫ (x : XX), 1 / 136 * ‖GG u i x‖ ^ 2 + 1 / (4 * (1 / 136)) * u x ^ 2
  rw [integral_add (ci h) (ci h)] at a
  --> a : ∀ (c : Space), ∫ (x : XX), 1 / ‖x i - c‖ * u x ^ 2 ≤ (∫ (a : XX), 1 / 136 * ‖GG u i a‖ ^ 2) + ∫ (a : XX), 1 / (4 * (1 / 136)) * u a ^ 2
  simp only [integral_const_mul,n] at a
  --> a : ∀ (c : Space), ∫ (x : XX), 1 / ‖x i - c‖ * u x ^ 2 ≤ (1 / 136 * ∫ (a : XX), ‖GG u i a‖ ^ 2) + 1 / (4 * (1 / 136)) * 1
  simp only [nuc,add_mul,Finset.sum_mul,mul_assoc,sub_sub]
  --> ⊢ Integrable (fun x => 8 * (1 / ‖x i - OO‖ * u x ^ 2) + ∑ x_1 ∈ Finset.range 10, Zn x_1 * (1 / ‖x i - (OO + Rv x_1)‖ * u x ^ 2)) volume ∧ ∫ (x : XX), 8 * (1 / ‖x i - OO‖ * u x ^ 2) + ∑ x_1 ∈ Finset.range 10, Zn x_1 * (1 / ‖x i - (OO + Rv x_1)‖ * u x ^ 2) ≤ …
  have i1 := (h.ic i OO).const_mul 8
  --> i1 : Integrable (fun x => 8 * (1 / ‖x i - OO‖ * u x ^ 2)) volume
  have i2 k (_ : k ∈ Finset.range 10) := (h.ic i (OO+Rv k)).const_mul (Zn k)
  --> i2 : ∀ k ∈ Finset.range 10, Integrable (fun x => Zn k * (1 / ‖x i - (OO + Rv k)‖ * u x ^ 2)) volume
  refine ⟨i1.add (integrable_finset_sum _ i2),?_⟩
  --> ⊢ ∫ (x : XX), 8 * (1 / ‖x i - OO‖ * u x ^ 2) + ∑ x_1 ∈ Finset.range 10, Zn x_1 * (1 / ‖x i - (OO + Rv x_1)‖ * u x ^ 2) ≤ (∫ (x : XX), ‖GG u i x‖ ^ 2 / 2) / 2 + 1156
  rw [integral_add i1 (integrable_finset_sum _ i2),integral_finset_sum _ i2,integral_div]; simp only [integral_const_mul]
  --> ⊢ (8 * ∫ (a : XX), 1 / ‖a i - OO‖ * u a ^ 2) + ∑ x ∈ Finset.range 10, Zn x * ∫ (a : XX), 1 / ‖a i - (OO + Rv x)‖ * u a ^ 2 ≤ (∫ (a : XX), ‖GG u i a‖ ^ 2) / 2 / 2 + 1156
  have b := Finset.sum_le_sum (s := Finset.range 10) fun k _ => mul_le_mul_of_nonneg_left (a (OO+Rv k)) (Zn0 k)
  --> b : ∑ i_1 ∈ Finset.range 10, Zn i_1 * ∫ (x : XX), 1 / ‖x i - (OO + Rv i_1)‖ * u x ^ 2 ≤ ∑ i_1 ∈ Finset.range 10, Zn i_1 * ((1 / 136 * ∫ (a : XX), ‖GG u i a‖ ^ 2) + 1 / (4 * (1 / 136)) * 1)
  rw [← Finset.sum_mul,show ∑ k ∈ Finset.range 10, Zn k = 26 by norm_num [Finset.sum_range_succ,Zn]] at b
  --> b : ∑ i_1 ∈ Finset.range 10, Zn i_1 * ∫ (x : XX), 1 / ‖x i - (OO + Rv i_1)‖ * u x ^ 2 ≤ 26 * ((1 / 136 * ∫ (a : XX), ‖GG u i a‖ ^ 2) + 1 / (4 * (1 / 136)) * 1)
  linarith [a OO]
lemma kin_s {u : XX → ℝ} (h : CS u) : ∑ i, ∫ x, ‖GG u i x‖^2/2 = ∫ x, kin u x := (integral_finset_sum _ fun _ _ => ci h).symm
def MM := molecule 34 17 nuclei
lemma pot_e (x) : MM.potential x = VV (nuclearRepulsion nuclei) x := by
  have a (y:Space) : (nuclei.map fun n => n.1/‖y-n.2‖).sum = nuc (y-OO) := by
    have e (k) : OO+Rv k = !₂[-0.901+Rx k,0.94+Ry k,Rz k] := by ext j; /-> j : Fin 3  ⊢ (OO + Rv k).ofLp j = !₂[-0.901 + Rx k, 0.94 + Ry k, Rz k].ofLp j -/ fin_cases j <;> simp [OO,Rv]
    simp only [nuc,sub_sub,e]
    --> ⊢ … = 8 * (1 / ‖y - OO‖) + ∑ x ∈ Finset.range 10, Zn x * (1 / ‖y - !₂[-0.901 + Rx x, 0.94 + Ry x, Rz x]‖)
    norm_num [nuclei,Finset.sum_range_succ,Zn,Rx,Ry,Rz,OO]; ring
  let f (i j : Fin 34) := if j < i then 1/‖x i-x j‖ else 0
  have b (i) : ∑ j ∈ Finset.Iio i, 1/‖x i-x j‖ = ∑ j, f i j := by rw [← Finset.sum_filter]; congr 1; ext; /-> ⊢ a✝ ∈ Finset.Iio i ↔ a✝ ∈ {a | a < i} -/ simp
  have c (i j) : 1/‖x i-x j‖ = f i j+f j i := by
    rcases lt_trichotomy i j with h|h|h
    --> h : i < j
    · simp [f,h,h.not_gt,norm_sub_rev]
    --> h : i = j
    · simp [f,h]
    --> h : j < i
    · simp [f,h,h.not_gt]
  simp only [MM,molecule,coulomb,a,b,VV,VS]
  --> ⊢ ∑ x_1, (∑ j, f x_1 j - nuc (x x_1 - OO)) + nuclearRepulsion nuclei = ∑ i, (1 / 2 * ∑ j, 1 / ‖x i - x j‖ + -1 * nuc (x i - OO)) + nuclearRepulsion nuclei
  simp only [c,Finset.sum_add_distrib,Finset.sum_sub_distrib,← Finset.mul_sum]
  --> ⊢ ∑ x, ∑ j, f x j - ∑ x_1, nuc (x x_1 - OO) + nuclearRepulsion nuclei = 1 / 2 * (∑ x, ∑ j, f x j + ∑ x, ∑ x_1, f x_1 x) + -1 * ∑ x_1, nuc (x x_1 - OO) + nuclearRepulsion nuclei
  rw [Finset.sum_comm (f := fun i j => f j i)]; /-> ⊢ … = 1 / 2 * (∑ x, ∑ j, f x j + ∑ y, ∑ x, f y x) + -1 * ∑ x_1, nuc (x x_1 - OO) + nuclearRepulsion nuclei -/ ring
lemma kin_e (u x) : kinetic MM.mass u x = kin u x := by simp [kinetic,kin_eq,MM,molecule,EE,ee]
lemma st_cs {u} (s : MM.IsState u) : CS u := ⟨s.1.of_le (by simp),s.2.1⟩
section
variable (H : Facts)
include H
lemma supR {E:Type} [Zero E] {f : Space → E} (h : ∀ y, (∀ s k, Sp s k (‖y‖^2) = 0) → f y = 0) : HasCompactSupport f :=
  .intro (isCompact_closedBall 0 (tc nc)) fun y hy => h y fun s k => Sp_o H s k (by simpa using hy)
lemma Ff_l : ∃ K, LipschitzWith K Ff := Ff_cd.lipschitzWith_of_hasCompactSupport (supR H (by simp +contextual [Ff])) one_ne_zero
lemma pvS (S c) : PV FF (VS S c) (V1 S) := by
  obtain ⟨K,L⟩ := Ff_l H
  --> K : NNReal;  L : LipschitzWith K Ff
  have := L.continuous
  --> this : Continuous Ff
  have a (i R) (z : Ff R = 0) : PV FF (fun x => 1/‖x i-OO-R‖) (fun x => fo (x i-OO) R) :=
    PV.coul (d := fun x => x i-OO-R) (e := fun x => Ff (x i-OO)-Ff R) (by fun_prop) (by fun_prop) (by simpa only [sub_sub] using ctl_n i (OO+R)) K (fun x => L.norm_sub_le _ _) fun x t => by simp [FF,z]; /-> i : Fin 34;  R : Space;  z : Ff R = 0;  x : XX;  t : ℝ  ⊢ x i + t • Ff (x i - OO) - OO - R = x i - OO - R + t • Ff (x i - OO) -/ abel
  have b (i j) : PV FF (fun x => 1/‖x i-OO-(x j-OO)‖) (fun x => fo (x i-OO) (x j-OO)) :=
    PV.coul (d := fun x => x i-OO-(x j-OO)) (e := fun x => Ff (x i-OO)-Ff (x j-OO)) (by fun_prop) (by fun_prop) (by simpa using ctl_e i j) K (fun x => L.norm_sub_le _ _) fun x t => by simp [FF]; /-> i j : Fin 34;  x : XX;  t : ℝ  ⊢ x i + t • Ff (x i - OO) - (x j + t • Ff (x j - OO)) = x i - x j + t • (Ff (x i - OO) - Ff (x j - OO)) -/ module
  have o (i) := a i 0 (by simp [Ff])
  --> o : ∀ (i : Fin 34), PV FF (fun x => 1 / ‖x i - OO - 0‖) fun x => fo (x i - OO) 0
  simp only [sub_sub_sub_cancel_right,sub_zero] at b o
  --> b : ∀ (i j : Fin 34), PV FF (fun x => 1 / ‖x i - x j‖) fun x => fo (x i - OO) (x j - OO)
  --> o : ∀ (i : Fin 34), PV FF (fun x => 1 / ‖x i - OO‖) fun x => fo (x i - OO) 0
  exact (PV.sum S fun i _ => ((PV.sum S fun j _ => b i j).mul (1/2)).add ((((o i).mul 8).add (PV.sum (Finset.range 10) fun k h => (a i (Rv k) (by simp [Ff,Sp_o H _ _ (Rv_o H (Finset.mem_range.1 h))])).mul (Zn k))).mul (-1))).add (PV.const FF c)
lemma int_Tot {E:Type} [NormedAddCommGroup E] [NormedSpace ℝ E] [MeasureSpace E] [BorelSpace E] [IsFiniteMeasureOnCompacts (volume : Measure E)] {u : E → ℝ} (h : CS u) {y v : E → Space} (cy : Continuous y) (cv : Continuous v) (z : ∀ x, fderiv ℝ u x = 0 → v x = 0) (i : Integrable fun x => 1/‖y x‖*u x^2) : Integrable fun x => Tot (y x) (u x) (v x) := by
  have := h.c; have my := cy.measurable
  --> this : Continuous[PseudoMetricSpace.toUniformSpace.toTopologicalSpace, _] u;  my : Measurable y
  have j : Integrable fun x => u x^2 := h.int (by fun_prop) (by simp +contextual)
  obtain ⟨C,hC⟩ := Continuous.bounded_above_of_compact_support (f := fun y:Space => 8*(Sp 0 3 (‖y‖^2)+Sp 1 3 (‖y‖^2))) (by fun_prop) (supR H (by simp +contextual))
  --> C : ℝ;  hC : ∀ (x : Space), ‖8 * (Sp 0 3 (‖x‖ ^ 2) + Sp 1 3 (‖x‖ ^ 2))‖ ≤ C
  have k : Integrable fun x => Ob (y x) (u x) (v x)+0.000001*‖v x‖^2+cz*u x^2 := h.int (by unfold Ob; fun_prop) (by intro x a b; /-> x : E;  a : u x = 0;  b : fderiv ℝ u x = 0  ⊢ Ob (y x) (u x) (v x) + 1e-6 * ‖v x‖ ^ 2 + cz * u x ^ 2 = 0 -/ simp [Ob,a,z x b])
  exact ((k.sub (i.bdd_mul (Continuous.aestronglyMeasurable (by fun_prop)) (ae_of_all _ fun x => hC (y x)))).add (j.bdd_mul (Measurable.aestronglyMeasurable (by fun_prop)) (ae_of_all _ fun x => stp_b tc nc pe ‖y x‖))).sub ((int_Va my.norm (fun _ => norm_nonneg _) j i).const_mul 1533549461)
lemma iTot {u : XX → ℝ} (h : CS u) (i) : Integrable fun x:XX => Tot (x i-OO) (u x) (GG u i x) := int_Tot H h (by fun_prop) (h.g i) (fun _ z => GG_z z i) (h.ic i OO)
lemma sum_Tot {u : XX → ℝ} (h : CS u) (P : Pauli 17 u) (n : ∫ x, u x^2 = 1) : 0 ≤ (∑ i, ∫ x:XX, Tot (x i-OO) (u x) (GG u i x))+2*∑ k ∈ Finset.range 4, gn k := by
  have p (k) := pauli h P (g := fun y => g3 k (y-OO)) ((g3_m k).comp (by fun_prop)) (fun _ => g3_b H k _) ((g3_s H k).comp_homeomorph (Homeomorph.subRight OO))
  --> p : ∀ (k : ℕ), (∀ (i : Fin 34), Integrable (fun x => g3 k (x i - OO) * AA (fun y => g3 k (y - OO)) u i x * u x) volume) ∧ ∀ n > 0, ∫ (y : Space), g3 k (y - OO) ^ 2 ≤ n → ∑ i, ∫ (x : XX), g3 k (x i - OO) * AA (fun y => g3 k (y - OO)) u i x * u x ≤ 2 * n * ∫ (x : XX), u x ^ 2
  have a (i) : 0 ≤ (∫ x:XX, Tot (x i-OO) (u x) (GG u i x))+∑ k ∈ Finset.range 4, ∫ x:XX, g3 k (x i-OO)*AA (fun y => g3 k (y-OO)) u i x*u x := by
    have j := integrable_finset_sum (Finset.range 4) fun k _ => (p k).1 i
    --> j : Integrable (fun a => ∑ i_1 ∈ Finset.range 4, g3 i_1 (a i - OO) * AA (fun y => g3 i_1 (y - OO)) u i a * u a) volume
    rw [← integral_finset_sum _ fun k _ => (p k).1 i,← integral_add (iTot H h i) j]
    --> ⊢ 0 ≤ ∫ (a : XX), Tot (a i - OO) (u a) (GG u i a) + ∑ i_1 ∈ Finset.range 4, g3 i_1 (a i - OO) * AA (fun y => g3 i_1 (y - OO)) u i a * u a
    refine slice_nn i ((iTot H h i).add j) fun x => ?_
    --> x : Fin 34 → Space
    --> ⊢ 0 ≤ ∫ (y : Space), Tot (update x i y i - OO) (u (update x i y)) (GG u i (update x i y)) + ∑ i_1 ∈ Finset.range 4, g3 i_1 (update x i y i - OO) * AA (fun y => g3 i_1 (y - OO)) u i (update x i y) * u (update x i y)
    have s := h.slice x i OO
    --> s : CS (sl u x i OO)
    have iT := int_Tot H s (y := fun y => y) continuous_id (gr_c s.d) (fun _ z => gr_z z) (hardy3 s one_pos).1
    --> iT : Integrable (fun x_1 => Tot x_1 (sl u x i OO x_1) (gr (sl u x i OO) x_1)) volume
    refine (one_body H s iT (fun y => Tot_o H y _ _) fun i h r m o => Tot_i H h m o _ _).trans_eq ?_
    --> ⊢ (∫ (y : Space), Tot y (sl u x i OO y) (gr (sl u x i OO) y)) + ∑ k ∈ Finset.range 4, (∫ (y : Space), g3 k y * sl u x i OO y) ^ 2 = …
    have ig k (_ : k ∈ Finset.range 4) : Integrable fun y => (∫ y, g3 k y*sl u x i OO y)*(g3 k y*sl u x i OO y) := ((g3_l H k 2).integrable_mul (s.c.memLp_of_hasCompactSupport (p := 2) s.s)).const_mul _
    have eA (k z) : AA (fun y => g3 k (y-OO)) u i (update x i z) = ∫ y, g3 k y*sl u x i OO y := by
      rw [AA,← integral_add_right_eq_self _ OO]; /-> ⊢ ∫ (x_1 : Space), g3 k (x_1 + OO - OO) * u (update (update x i z) i (x_1 + OO)) ∂volume = … -/ simp [sl]
    have e := integral_add iT (integrable_finset_sum _ ig)
    --> e : ∫ (a : Space), Tot a (sl u x i OO a) (gr (sl u x i OO) a) + ∑ i_1 ∈ Finset.range 4, (∫ (y : Space), g3 i_1 y * sl u x i OO y) * (g3 i_1 a * sl u x i OO a) = (∫ (a : Space), Tot a (sl u x i OO a) (gr (sl u x i OO) a)) + ∫ (a : Space), ∑ i_1 ∈ Finset.range 4, (∫ (y : Space), g3 i_1 y * sl u x i OO y) * (g3 i_1 a * sl u x i OO a)
    rw [integral_finset_sum _ ig] at e
    --> e : … = … + ∑ i_1 ∈ Finset.range 4, ∫ (a : Space), …
    simp only [integral_const_mul,← sq] at e
    --> e : … = … + ∑ x_1 ∈ Finset.range 4, (∫ (y : Space), g3 x_1 y * sl u x i OO y) ^ 2
    rw [← e]; symm; rw [← integral_add_right_eq_self _ OO]
    congr 1; ext y; simp only [eA,update_self,add_sub_cancel_right,gr_sl h]
    --> y : Space
    --> ⊢ Tot y (u (update x i (y + OO))) (GG u i (update x i (y + OO))) + ∑ x_1 ∈ Finset.range 4, (g3 x_1 y * ∫ (y : Space), g3 x_1 y * sl u x i OO y) * u (update x i (y + OO)) = Tot y (sl u x i OO y) (GG u i (update x i (y + OO))) + ∑ i_1 ∈ Finset.range 4, (∫ (y : Space), g3 i_1 y * sl u x i OO y) * (g3 i_1 y * sl u x i OO y)
    exact congrArg₂ _ rfl (Finset.sum_congr rfl fun _ _ => by unfold sl; /-> x✝¹ : ℕ;  x✝ : x✝¹ ∈ Finset.range 4  ⊢ (g3 x✝¹ y * ∫ (y : Space), g3 x✝¹ y * u (update x i (y + OO))) * u (update x i (y + OO)) = (∫ (y : Space), g3 x✝¹ y * u (update x i (y + OO))) * (g3 x✝¹ y * u (update x i (y + OO))) -/ ring)
  refine (Finset.sum_nonneg (s := Finset.univ) fun i _ => a i).trans ?_
  --> ⊢ ∑ i, ((∫ (x : XX), Tot (x i - OO) (u x) (GG u i x)) + ∑ k ∈ Finset.range 4, ∫ (x : XX), g3 k (x i - OO) * AA (fun y => g3 k (y - OO)) u i x * u x) ≤ …
  rw [Finset.sum_add_distrib,Finset.sum_comm,Finset.mul_sum]
  --> ⊢ (∑ x, ∫ (x_1 : XX), Tot (x_1 x - OO) (u x_1) (GG u x x_1)) + ∑ y ∈ Finset.range 4, ∑ x, ∫ (x_1 : XX), g3 y (x_1 x - OO) * AA (fun y_1 => g3 y (y_1 - OO)) u x x_1 * u x_1 ≤ … + ∑ i ∈ Finset.range 4, 2 * gn i
  refine add_le_add le_rfl (Finset.sum_le_sum fun k hk => ?_)
  --> k : ℕ;  hk : k ∈ Finset.range 4
  --> ⊢ ∑ x, ∫ (x_1 : XX), g3 k (x_1 x - OO) * AA (fun y => g3 k (y - OO)) u x x_1 * u x_1 ≤ 2 * gn k
  simpa only [n,mul_one] using (p k).2 (gn k) (H.2.2.2.2.2.2.1.1 k (Finset.mem_range.1 hk)) ((integral_sub_right_eq_self (fun y => g3 k y^2) OO).trans_le (g3_n H k))
lemma core {c} (pos : PosV (VV c)) : ∃ e > 0, ∀ u, MM.IsState u → ∫ x, qq (VV c) u x ≤ e → 1533549461*∫ x:XX, ∑ i, Va ‖x i-OO‖*u x^2 ≤ 2*∑ k ∈ Finset.range 4, gn k+34*cz+msq/2+0.17 := by
  have pv : PV FF (VV c) _ := pvS H Finset.univ c
  --> pv : PV FF (VV c) (V1 Finset.univ)
  have r (i) : Rem i (VV c) (WW i c) := ⟨pv.a,(pvS H _ c).a,pos,fun x s => by
      --> i : Fin 34;  x : XX;  s : Equiv.Perm (Fin 34)  ⊢ VV c (x ∘ ⇑s) = VV c x
      unfold VV VS; congr 1
      --> ⊢ ∑ i, (1 / 2 * ∑ j, 1 / ‖(x ∘ ⇑s) i - (x ∘ ⇑s) j‖ + -1 * nuc ((x ∘ ⇑s) i - OO)) = ∑ i, (1 / 2 * ∑ j, 1 / ‖x i - x j‖ + -1 * nuc (x i - OO))
      refine Fintype.sum_equiv s _ _ fun i => ?_
      --> ⊢ … + -1 * nuc ((x ∘ ⇑s) i - OO) = 1 / 2 * ∑ j, 1 / ‖x (s i) - x j‖ + -1 * nuc (x (s i) - OO)
      rw [← Equiv.sum_comp s fun j => 1/‖x (s i)-x j‖]; /-> ⊢ … = 1 / 2 * ∑ i_1, 1 / ‖x (s i) - x (s i_1)‖ + -1 * nuc (x (s i) - OO) -/ rfl,
    fun x y h => by
      --> i : Fin 34;  x y : XX;  h : ∀ (j : Fin 34), j ≠ i → x j = y j  ⊢ WW i c x = WW i c y
      unfold WW VS; congr 1
      --> ⊢ ∑ i_1 ∈ Finset.univ.erase i, (1 / 2 * ∑ j ∈ Finset.univ.erase i, 1 / ‖x i_1 - x j‖ + -1 * nuc (x i_1 - OO)) = ∑ i_1 ∈ Finset.univ.erase i, (1 / 2 * ∑ j ∈ Finset.univ.erase i, 1 / ‖y i_1 - y j‖ + -1 * nuc (y i_1 - OO))
      refine Finset.sum_congr rfl fun j hj => ?_
      --> j : Fin 34;  hj : j ∈ Finset.univ.erase i
      --> ⊢ 1 / 2 * ∑ j_1 ∈ Finset.univ.erase i, 1 / ‖x j - x j_1‖ + -1 * nuc (x j - OO) = 1 / 2 * ∑ j_1 ∈ Finset.univ.erase i, 1 / ‖y j - y j_1‖ + -1 * nuc (y j - OO)
      rw [h j (Finset.ne_of_mem_erase hj),Finset.sum_congr rfl fun k hk => by rw [h k (Finset.ne_of_mem_erase hk)]],
    fun x => by
      --> i : Fin 34;  x : XX  ⊢ VV c x ≤ WW i c x + ∑ j, 1 / ‖x i - x j‖
      have : 0 ≤ nuc (x i-OO) := add_nonneg (by positivity) (Finset.sum_nonneg fun k _ => mul_nonneg (Zn0 k) (by positivity))
      rw [VW]; /-> ⊢ VV c x ≤ VV c x - ∑ j, 1 / ‖x i - x j‖ + nuc (x i - OO) + ∑ j, 1 / ‖x i - x j‖ -/ linarith⟩
  obtain ⟨K,L⟩ := Ff_l H
  --> K : NNReal;  L : LipschitzWith K Ff
  have L' : LipschitzWith K FF := .of_dist_le_mul fun x y => (dist_pi_le_iff (by positivity)).2 fun i => (L.dist_le_mul _ _).trans (by rw [dist_sub_right]; gcongr; /-> x y : XX;  i : Fin 34  ⊢ dist (x i) (y i) ≤ dist x y -/ exact dist_le_pi_dist x y i)
  have sm : HasCompactSupport m1 := supR H (by simp +contextual [m1])
  obtain ⟨C,hC⟩ := m1_cd.continuous.bounded_above_of_compact_support sm
  --> C : ℝ;  hC : ∀ (x : Space), ‖m1 x‖ ≤ C
  obtain ⟨D,hD⟩ := (m1_cd.continuous_fderiv one_ne_zero).bounded_above_of_compact_support (sm.fderiv ℝ)
  --> D : ℝ;  hD : ∀ (x : Space), ‖fderiv ℝ m1 x‖ ≤ D
  have D0 := (norm_nonneg _).trans (hD 0)
  --> D0 : 0 ≤ D
  obtain ⟨e,e0,he⟩ := vary (m := mm) (C := ∑ _i : Fin 34, C) (C' := ∑ _i : Fin 34, D) (B := 80000) (δ := 0.01) pv pos (by unfold FF; fun_prop) (by unfold mm; fun_prop) L' (fun x => norm_sum_le_of_le _ fun _ _ => hC _)
    (fun x => ContinuousLinearMap.opNorm_le_bound _ (by positivity) fun v => by
      --> x v : XX  ⊢ ‖(fderiv ℝ mm x) v‖ ≤ (∑ _i, D) * ‖v‖
      rw [mm_d,Finset.sum_mul]; /-> ⊢ ‖∑ i, (fderiv ℝ m1 (x i - OO)) (v i)‖ ≤ ∑ i, D * ‖v‖ -/ exact norm_sum_le_of_le _ fun i _ => ContinuousLinearMap.le_of_opNorm_le_of_le _ (hD _) (norm_le_pi_norm v i))
    (fun _ _ => rfl) (fun x s => Equiv.sum_comp s fun i => m1 (x i-OO)) (by norm_num) (by norm_num)
  --> e : ℝ;  e0 : e > 0
  --> he : ∀ (u : (Fin 34 → Space) → ℝ), CS u → Pauli 17 u → NN u ≤ 80000 → ∫ (x : XX), qq (VV c) u x ≤ e → Integrable (fun x => DD FF mm (VV c) (V1 Finset.univ) x (u x) (fderiv ℝ u x)) volume ∧ -1e-2 ≤ ∫ (x : XX), DD FF mm (VV c) (V1 Finset.univ) x (u x) (fderiv ℝ u x)
  refine ⟨min e 1,by positivity,fun u s q => ?_⟩
  --> u : (Fin 34 → Space) → ℝ;  s : MM.IsState u;  q : ∫ (x : XX), qq (VV c) u x ≤ min e 1
  have h := st_cs s; have P : Pauli 17 u := s.2.2.1; have n := s.2.2.2
  --> h : CS u;  n : ∫ (x : Fin 34 → Space), u x ^ 2 = 1
  rw [le_min_iff] at q
  --> q : ∫ (x : XX), qq (VV c) u x ≤ e ∧ ∫ (x : XX), qq (VV c) u x ≤ 1
  have T : ∫ x, kin u x ≤ 34*2314 := by
    rw [← kin_s h]; refine (Finset.sum_le_sum (g := fun _ => (2314:ℝ)) fun i _ => ?_).trans (by simp)
    --> i : Fin 34;  x✝ : i ∈ Finset.univ  ⊢ ∫ (x : XX), ‖GG u i x‖ ^ 2 / 2 ≤ 2314
    obtain ⟨a,b⟩ := nuc_b h n i
    --> a : Integrable (fun x => nuc (x i - OO) * u x ^ 2) volume
    --> b : ∫ (x : XX), nuc (x i - OO) * u x ^ 2 ≤ (∫ (x : XX), ‖GG u i x‖ ^ 2 / 2) / 2 + 1156
    have z := (r i).one h fun a b _ _ => P a b
    --> z : 0 ≤ ∫ (x : XX), rq i (WW i c) u x
    have j : Integrable fun x => rq i (WW i c) u x := by simpa using iwr h (r i).w (continuous_const (y := 1)) i
    have k : Integrable fun x => ‖GG u i x‖^2/2 := ci h
    have := integral_mono (j.fun_add k) ((h.iq pv.a).fun_add a) fun x => by
      --> x : XX  ⊢ rq i (WW i c) u x + ‖GG u i x‖ ^ 2 / 2 ≤ qq (VV c) u x + nuc (x i - OO) * u x ^ 2
      have : 0 ≤ (∑ j, 1/‖x i-x j‖)*u x^2 := by positivity
      simp only [rq,qq,VW]; /-> ⊢ kin u x + (VV c x - ∑ j, 1 / ‖x i - x j‖ + nuc (x i - OO)) * u x ^ 2 - ‖GG u i x‖ ^ 2 / 2 + ‖GG u i x‖ ^ 2 / 2 ≤ kin u x + VV c x * u x ^ 2 + nuc (x i - OO) * u x ^ 2 -/ linarith only [this]
    --> this : ∫ (x : XX), rq i (WW i c) u x + ‖GG u i x‖ ^ 2 / 2 ≤ ∫ (x : XX), qq (VV c) u x + nuc (x i - OO) * u x ^ 2
    rw [integral_add j k,integral_add (h.iq pv.a) a] at this; /-> this : (∫ (a : XX), rq i (WW i c) u a) + ∫ (a : XX), ‖GG u i a‖ ^ 2 / 2 ≤ (∫ (a : XX), qq (VV c) u a) + ∫ (a : XX), nuc (a i - OO) * u a ^ 2 -/ linarith [q.2]
  obtain ⟨i0,d⟩ := he u h P (by rw [NN,integral_add (ci h) (ci h)]; linarith) q.1
  --> i0 : Integrable (fun x => DD FF mm (VV c) (V1 Finset.univ) x (u x) (fderiv ℝ u x)) volume
  --> d : -1e-2 ≤ ∫ (x : XX), DD FF mm (VV c) (V1 Finset.univ) x (u x) (fderiv ℝ u x)
  have cW : ContDiff ℝ 1 fun y => Ww (y-OO) := ContDiff.comp (g := Ww) ((cd3 1).comp cdn) (by fun_prop)
  have j1 i (_ : i ∈ Finset.univ) := iwr (f := fun x => Ww (x i-OO)) h (r i).w (cW.continuous.comp (continuous_apply i)) i
  --> j1 : ∀ i ∈ Finset.univ, Integrable (fun x => Ww (x i - OO) * rq i (WW i c) u x) volume
  have i1 := integrable_finset_sum _ j1
  --> i1 : Integrable (fun a => ∑ i, Ww (a i - OO) * rq i (WW i c) u a) volume
  have i2 := integrable_finset_sum Finset.univ fun i _ => iTot H h i
  --> i2 : Integrable (fun a => ∑ i, Tot (a i - OO) (u a) (GG u i a)) volume
  have i3 := h.va.const_mul 1533549461
  --> i3 : Integrable (fun x => 1533549461 * ∑ i, Va ‖x i - OO‖ * u x ^ 2) volume
  have := integral_mono_ae (g := fun x => 0.000002*kin u x+(34*cz+msq/2)*u x^2) (((i0.fun_add i1).fun_add i2).fun_add i3) (ci h) (by
    --> ⊢ (fun i => DD FF mm (VV c) (V1 Finset.univ) i (u i) (fderiv ℝ u i) + ∑ i_1, Ww (i i_1 - OO) * rq i_1 (WW i_1 c) u i + ∑ i_1, Tot (i i_1 - OO) (u i) (GG u i_1 i) + 1533549461 * ∑ i_1, Va ‖i i_1 - OO‖ * u i ^ 2) ≤ᵐ[volume] fun x => 2e-6 * kin u x + (34 * cz + msq / 2) * u x ^ 2
    filter_upwards [ae1,ae2] with x a b
    --> x : XX;  a : ∀ (i : Fin 34), x i - OO ≠ 0;  b : ∀ (i j : Fin 34), i ≠ j → x i - OO ≠ x j - OO
    --> ⊢ DD FF mm (VV c) (V1 Finset.univ) x (u x) (fderiv ℝ u x) + ∑ i, Ww (x i - OO) * rq i (WW i c) u x + ∑ i, Tot (x i - OO) (u x) (GG u i x) + 1533549461 * ∑ i, Va ‖x i - OO‖ * u x ^ 2 ≤ …
    rw [DD_eq H,show ∑ _i : Fin 34, cz = 34*cz by simp]
    --> ⊢ 2e-6 * kin u x + (34 * cz + ∑ i, (stp tc nc pe ‖x i - OO‖ + xt (x i - OO)) - (∑ i, ∑ j, KK (x i - OO) (x j - OO)) / 2) * u x ^ 2 ≤ …
    linear_combination u x^2*screen H (fun i => x i-OO) a b)
  --> this : ∫ (x : XX), DD FF mm (VV c) (V1 Finset.univ) x (u x) (fderiv ℝ u x) + ∑ i, Ww (x i - OO) * rq i (WW i c) u x + ∑ i, Tot (x i - OO) (u x) (GG u i x) + 1533549461 * ∑ i, Va ‖x i - OO‖ * u x ^ 2 ∂volume ≤ ∫ (x : XX), 2e-6 * kin u x + (34 * cz + msq / 2) * u x ^ 2 ∂volume
  rw [integral_add ((i0.fun_add i1).fun_add i2) i3,integral_add (i0.fun_add i1) i2,integral_add i0 i1,integral_add (ci h) (ci h),integral_finset_sum _ j1,integral_finset_sum _ fun i _ => iTot H h i] at this
  --> this : ((∫ (a : XX), DD FF mm (VV c) (V1 Finset.univ) a (u a) (fderiv ℝ u a) ∂volume + ∑ i, ∫ (a : XX), Ww (a i - OO) * rq i (WW i c) u a) + ∑ i, ∫ (a : XX), Tot (a i - OO) (u a) (GG u i a)) + ∫ (a : XX), 1533549461 * ∑ i, Va ‖a i - OO‖ * u a ^ 2 ∂volume ≤ (∫ (a : Fin 34 → Space), 2e-6 * kin u a) + ∫ (a : Fin 34 → Space), (34 * cz + msq / 2) * u a ^ 2
  simp only [integral_const_mul,n] at this
  --> this : … + 1533549461 * ∫ (a : XX), ∑ i, Va ‖a i - OO‖ * u a ^ 2 ∂volume ≤ (2e-6 * ∫ (a : Fin 34 → Space), kin u a) + (34 * cz + msq / 2) * 1
  have w := Finset.sum_nonneg (s := Finset.univ) fun i _ => (r i).wt h P cW fun y => (Sp_nn H (sq_nonneg _)).1
  --> w : 0 ≤ ∑ i, ∫ (x : XX), Ww (x i - OO) * rq i (WW i c) u x
  linarith only [this,w,d,T,sum_Tot H h P n]
lemma en_e {u} (s : MM.IsState u) (E) : ∫ x, qq (VV (nuclearRepulsion nuclei-E)) u x = MM.energy u-E := by
  have h := st_cs s
  --> h : CS u
  have := integral_add (h.iq (pvS H Finset.univ (nuclearRepulsion nuclei-E)).a) (g := fun x => E*u x^2) (ci h)
  --> this : ∫ (a : Fin 34 → Space), qq (VS Finset.univ (nuclearRepulsion nuclei - E)) u a + E * u a ^ 2 = (∫ (a : Fin 34 → Space), qq (VS Finset.univ (nuclearRepulsion nuclei - E)) u a) + ∫ (a : Fin 34 → Space), E * u a ^ 2
  rw [integral_const_mul,s.2.2.2,mul_one] at this
  --> this : ∫ (a : Fin 34 → Space), qq (VS Finset.univ (nuclearRepulsion nuclei - E)) u a + E * u a ^ 2 = (∫ (a : Fin 34 → Space), qq (VS Finset.univ (nuclearRepulsion nuclei - E)) u a) + E
  refine eq_sub_of_add_eq (this.symm.trans (integral_congr_ae (ae_of_all _ fun x => ?_)))
  --> x : Fin 34 → Space
  --> ⊢ (fun a => qq (VS Finset.univ (nuclearRepulsion nuclei - E)) u a + E * u a ^ 2) x = (fun x => kinetic MM.mass u x + MM.potential x * u x ^ 2) x
  simp only [kin_e,pot_e,qq,VV,VS]; /-> ⊢ kin u x + (∑ i, (1 / 2 * ∑ j, 1 / ‖x i - x j‖ + -1 * nuc (x i - OO)) + (nuclearRepulsion nuclei - E)) * u x ^ 2 + E * u x ^ 2 = kin u x + (∑ i, (1 / 2 * ∑ j, 1 / ‖x i - x j‖ + -1 * nuc (x i - OO)) + nuclearRepulsion nuclei) * u x ^ 2 -/ ring
lemma bdd : BddBelow (MM.energy '' {u | MM.IsState u}) := by
  refine ⟨nuclearRepulsion nuclei-34*1156,?_⟩
  --> ⊢ nuclearRepulsion nuclei - 34 * 1156 ∈ lowerBounds (MM.energy '' {u | MM.IsState u})
  rintro _ ⟨u,s,rfl⟩
  --> u : (Fin 34 → Space) → ℝ;  s : u ∈ {u | MM.IsState u}
  --> ⊢ nuclearRepulsion nuclei - 34 * 1156 ≤ MM.energy u
  have h := st_cs s; have b := nuc_b h s.2.2.2
  --> h : CS u
  --> b : ∀ (i : Fin 34), Integrable (fun x => nuc (x i - OO) * u x ^ 2) volume ∧ ∫ (x : XX), nuc (x i - OO) * u x ^ 2 ≤ (∫ (x : XX), ‖GG u i x‖ ^ 2 / 2) / 2 + 1156
  have e := en_e H s (nuclearRepulsion nuclei); rw [sub_self] at e
  --> e : ∫ (x : XX), qq (VV 0) u x = MM.energy u - nuclearRepulsion nuclei
  have k (i) : Integrable fun x => ‖GG u i x‖^2/2 := ci h
  have j i (_ : i ∈ Finset.univ) : Integrable fun x:XX => ‖GG u i x‖^2/2-nuc (x i-OO)*u x^2 := (k i).sub (b i).1
  have := integral_mono (g := qq (VV 0) u) (integrable_finset_sum _ j) (h.iq (pvS H _ 0).a) fun x => by
    --> x : XX  ⊢ ∑ i, (‖GG u i x‖ ^ 2 / 2 - nuc (x i - OO) * u x ^ 2) ≤ qq (VV 0) u x
    simp only [qq,kin,VV,VS,add_zero]; rw [Finset.sum_mul,← Finset.sum_add_distrib]
    --> ⊢ … ≤ ∑ x_1, (‖GG u x_1 x‖ ^ 2 / 2 + (1 / 2 * ∑ j, 1 / ‖x x_1 - x j‖ + -1 * nuc (x x_1 - OO)) * u x ^ 2)
    refine Finset.sum_le_sum fun i _ => ?_
    --> i : Fin 34;  x✝ : i ∈ Finset.univ
    --> ⊢ ‖GG u i x‖ ^ 2 / 2 - nuc (x i - OO) * u x ^ 2 ≤ ‖GG u i x‖ ^ 2 / 2 + (1 / 2 * ∑ j, 1 / ‖x i - x j‖ + -1 * nuc (x i - OO)) * u x ^ 2
    have : 0 ≤ (∑ j, 1/‖x i-x j‖)*u x^2 := by positivity
    linarith only [this]
  --> this : ∫ (x : XX), ∑ i, (‖GG u i x‖ ^ 2 / 2 - nuc (x i - OO) * u x ^ 2) ≤ ∫ (x : XX), qq (VV 0) u x
  rw [integral_finset_sum _ j,e] at this
  --> this : ∑ i, ∫ (a : XX), ‖GG u i a‖ ^ 2 / 2 - nuc (a i - OO) * u a ^ 2 ≤ MM.energy u - nuclearRepulsion nuclei
  have := (Finset.sum_le_sum (f := fun _ => (-1156:ℝ)) fun i _ => by
    --> i : Fin 34;  x✝ : i ∈ Finset.univ
    --> ⊢ -1156 ≤ ∫ (a : XX), ‖GG u i a‖ ^ 2 / 2 - nuc (a i - OO) * u a ^ 2
    have : 0 ≤ ∫ x, ‖GG u i x‖^2/2 := by positivity
    rw [integral_sub (k i) (b i).1]; linarith only [this,(b i).2]).trans this
  --> this : ∑ i, -1156 ≤ MM.energy u - nuclearRepulsion nuclei
  simp at this; /-> this : nuclearRepulsion nuclei ≤ MM.energy u + 34 * 1156 -/ linarith
lemma final : 0 ≤ quantity ∧ quantity ≤ (2*∑ k ∈ Finset.range 4, gn k+34*cz+msq/2+0.17)*8/1533549461 := by
  let M' := MM.perturb (spreadCharge 8 OO 0.0000571)
  have eq : quantity = sInf (M'.energy '' {u | MM.IsState u})-sInf (MM.energy '' {u | MM.IsState u}) := rfl
  have e' {u} (s : MM.IsState u) : M'.energy u = MM.energy u+8*∫ x:XX, ∑ i, Va ‖x i-OO‖*u x^2 := by
    have h := st_cs s
    --> h : CS u
    rw [← sub_zero (MM.energy u),← en_e H s,← integral_const_mul,← integral_add (h.iq (V := VV _) (pvS H _ _).a) (h.va.const_mul 8)]
    --> ⊢ M'.energy u = ∫ (a : XX), qq (VV (nuclearRepulsion nuclei - 0)) u a + 8 * ∑ i, Va ‖a i - OO‖ * u a ^ 2
    refine integral_congr_ae (ae_of_all _ fun x => ?_)
    --> x : Fin 34 → Space  ⊢ (fun x => kinetic M'.mass u x + M'.potential x * u x ^ 2) x = (fun a => …) x
    have : spreadCharge 8 OO 0.0000571 x = 8*∑ i, Va ‖x i-OO‖ := by
      rw [Finset.mul_sum]; refine Finset.sum_congr rfl fun i _ => ?_
      --> i : Fin 34;  x✝ : i ∈ Finset.univ
      --> ⊢ (if ‖x i - OO‖ < 571e-7 then 8 / ‖x i - OO‖ - 8 * (3 * 571e-7 ^ 2 - ‖x i - OO‖ ^ 2) / (2 * 571e-7 ^ 3) else 0) = 8 * Va ‖x i - OO‖
      unfold Va; /-> ⊢ … = 8 * if ‖x i - OO‖ < 571e-7 then 1 / ‖x i - OO‖ - (3 * 571e-7 ^ 2 - ‖x i - OO‖ ^ 2) / (2 * 571e-7 ^ 3) else 0 -/ split_ifs <;> ring
    simp only [M',Particles.perturb,kin_e,pot_e,qq,this,sub_zero,← Finset.sum_mul]; /-> ⊢ kin u x + (VV (nuclearRepulsion nuclei) x + 8 * ∑ i, Va ‖x i - OO‖) * u x ^ 2 = kin u x + VV (nuclearRepulsion nuclei) x * u x ^ 2 + 8 * ((∑ i, Va ‖x i - OO‖) * u x ^ 2) -/ ring
  have lb {u} (s : MM.IsState u) := csInf_le (bdd H) ⟨u,s,rfl⟩
  --> lb : ∀ {u : (Fin 34 → Space) → ℝ}, MM.IsState u → sInf (MM.energy '' {u | MM.IsState u}) ≤ MM.energy u
  have lb' : sInf (MM.energy '' {u | MM.IsState u}) ∈ lowerBounds (M'.energy '' {u | MM.IsState u}) := by
    rintro _ ⟨u,s,rfl⟩
    --> u : (Fin 34 → Space) → ℝ;  s : u ∈ {u | MM.IsState u}
    --> ⊢ sInf (MM.energy '' {u | MM.IsState u}) ≤ M'.energy u
    have : 0 ≤ ∫ x:XX, ∑ i, Va ‖x i-OO‖*u x^2 := integral_nonneg_of_ae (ae1.mono fun x h => Finset.sum_nonneg fun i _ => mul_nonneg (Va0 (norm_pos_iff.2 (h i))) (sq_nonneg _))
    linarith [e' s,lb s]
  rcases eq_empty_or_nonempty {u | MM.IsState u} with z|ne
  --> z : {u | MM.IsState u} = ∅
  · rw [eq,z,image_empty,image_empty,sub_self]
    --> ⊢ 0 ≤ 0 ∧ 0 ≤ (2 * ∑ k ∈ Finset.range 4, gn k + 34 * cz + msq / 2 + 0.17) * 8 / 1533549461
    have := H.1.2.2.2.2.1
    --> this : 0 ≤ cz
    have := Finset.sum_nonneg fun k hk => (H.2.2.2.2.2.2.1.1 k (Finset.mem_range.1 hk)).le
    --> this : 0 ≤ ∑ i ∈ Finset.range 4, gn i
    have : 0 ≤ msq := by unfold msq; /-> ⊢ 0 ≤ ∑ b ∈ Finset.range 13, ∑ a ∈ Finset.range na, mv b a ^ 2 -/ positivity
    exact ⟨le_rfl,by linarith⟩
  --> ne : {u | MM.IsState u}.Nonempty
  refine ⟨by linarith [le_csInf (ne.image _) lb'],le_of_forall_pos_le_add fun d d0 => ?_⟩
  --> d : ℝ;  d0 : 0 < d
  --> ⊢ quantity ≤ (2 * ∑ k ∈ Finset.range 4, gn k + 34 * cz + msq / 2 + 0.17) * 8 / 1533549461 + d
  obtain ⟨e,e0,he⟩ := core H (c := nuclearRepulsion nuclei-sInf (MM.energy '' {u | MM.IsState u})) (pos_ext (pvS H _ _).a fun u a b P => by
    --> u : (Fin 34 → Space) → ℝ;  a : ContDiff ℝ (↑⊤) u;  b : HasCompactSupport u;  P : Pauli 17 u
    --> ⊢ 0 ≤ ∫ (x : XX), qq (VV (nuclearRepulsion nuclei - sInf (MM.energy '' {u | MM.IsState u}))) u x
    have h : CS u := ⟨a.of_le (by simp),b⟩
    by_cases z : ∀ x, u x = 0
    --> z : ∀ (x : Fin 34 → Space), u x = 0
    · rw [show u = fun _ => 0 from funext z]; /-> ⊢ 0 ≤ ∫ (x : XX), qq (VV (nuclearRepulsion nuclei - sInf (MM.energy '' {u | MM.IsState u}))) (fun x => 0) x -/ simp [qq,kin_eq]
    --> z : ¬∀ (x : Fin 34 → Space), u x = 0
    obtain ⟨x,hx⟩ := not_forall.1 z
    --> x : Fin 34 → Space;  hx : ¬u x = 0
    have p : 0 < ∫ x, u x^2 := Continuous.integral_pos_of_hasCompactSupport_nonneg_nonzero (x := x) (h.c.pow 2) (h.sup (by simp +contextual)) (fun _ => sq_nonneg _) (by simpa)
    obtain ⟨k,hk⟩ : ∃ k:ℝ, k^2 = (∫ x, u x^2)⁻¹ := ⟨_,Real.sq_sqrt (by positivity)⟩
    have s : MM.IsState fun x => k*u x := ⟨contDiff_const.mul a,b.mul_left,fun i j a b x => by simp [P i j a b],by simp only [mul_pow,integral_const_mul,hk]; /-> ⊢ (∫ (x : Fin 34 → Space), u x ^ 2)⁻¹ * ∫ (a : Fin 34 → Space), u a ^ 2 = 1 -/ exact inv_mul_cancel₀ p.ne'⟩
    have q := sub_nonneg.2 (lb s)
    --> q : 0 ≤ (MM.energy fun x => k * u x) - sInf (MM.energy '' {u | MM.IsState u})
    have e (V x) : qq V (fun x => k*u x) x = k^2*qq V u x := by
      simp only [qq,kin_eq,fderiv_const_mul (h.df x),ContinuousLinearMap.smul_apply,smul_eq_mul,mul_pow,mul_div_assoc,← Finset.mul_sum]; /-> ⊢ k ^ 2 * ∑ i, ∑ i_1, (fderiv ℝ u x) (EE i i_1) ^ 2 / 2 + V x * (k ^ 2 * u x ^ 2) = k ^ 2 * (∑ i, ∑ k, (fderiv ℝ u x) (EE i k) ^ 2 / 2 + V x * u x ^ 2) -/ ring
    rw [← en_e H s] at q; simp only [e,integral_const_mul,hk] at q
    --> q : 0 ≤ (∫ (x : Fin 34 → Space), u x ^ 2)⁻¹ * ∫ (a : XX), qq (VV (nuclearRepulsion nuclei - …)) u a
    exact nonneg_of_mul_nonneg_right q (inv_pos.2 p))
  --> e : ℝ;  e0 : e > 0
  --> he : ∀ (u : (Fin 34 → Space) → ℝ), MM.IsState u → ∫ (x : XX), qq (VV (nuclearRepulsion nuclei - sInf (MM.energy '' {u | MM.IsState u}))) u x ≤ e → 1533549461 * ∫ (x : XX), ∑ i, Va ‖x i - OO‖ * u x ^ 2 ≤ 2 * ∑ k ∈ Finset.range 4, gn k + 34 * cz + msq / 2 + 0.17
  obtain ⟨_,⟨u,s,rfl⟩,l⟩ := Real.lt_sInf_add_pos (ne.image MM.energy) (lt_min e0 d0)
  --> u : (Fin 34 → Space) → ℝ;  s : u ∈ {u | MM.IsState u}
  --> l : MM.energy u < sInf (MM.energy '' {u | MM.IsState u}) + min e d
  have := he u s (by rw [en_e H s]; /-> ⊢ MM.energy u - sInf (MM.energy '' {u | MM.IsState u}) ≤ e -/ linarith [min_le_left e d])
  --> this : 1533549461 * ∫ (x : XX), ∑ i, Va ‖x i - OO‖ * u x ^ 2 ≤ 2 * ∑ k ∈ Finset.range 4, gn k + 34 * cz + msq / 2 + 0.17
  linarith [min_le_right e d,e' s,csInf_le ⟨_,lb'⟩ ⟨u,s,rfl⟩]
end
theorem main : Facts → Claim (0.0) ∧ ¬Claim (0.000016047035001) := by
  intro H
  --> H : Facts
  obtain ⟨a,b⟩ := final H
  --> a : 0 ≤ quantity
  --> b : quantity ≤ (2 * ∑ k ∈ Finset.range 4, gn k + 34 * cz + msq / 2 + 0.17) * 8 / 1533549461
  have c := H.2.2.2.2.2.2.1.2
  --> c : (2 * ∑ k ∈ Finset.range 4, gn k + 34 * cz + msq / 2 + 0.17) * 8 / 1533549461 ≤ 16047035e-12
  unfold Claim
  --> ⊢ 0.0 ≤ quantity ∧ ¬16047035001e-15 ≤ quantity
  exact ⟨by linarith only [a],fun h => by linarith only [b,c,h]⟩
```
